# BNH₅⁺ with bosons: bounds proved in Lean

## Problem

I want rigorous lower and upper bounds on the lowest energy, in hartree, that the following system would have if its 16 electrons were spinless bosons of the same mass and charge: the ion BNH₅⁺ (SMILES B[NH3+]). The lowest energy is the infimum of the spectrum, whether or not the particles stay together. The nuclei are fixed. The Hamiltonian is the nonrelativistic Coulomb one for point charges, with no other interaction. Energies include the repulsion of the fixed nuclei. The Lean file below gives their positions in bohr, and the masses in electron masses.

## Result

The exact value is between -172.4754 and -135.5437. The bounds differ by 21% of the size of the lower one.

## The claim in Lean 4

```lean
import Mathlib

open MeasureTheory

abbrev Space := EuclideanSpace ℝ (Fin 3)

/-- `N` quantum particles: their masses, their potential energy, and a condition on their wave function. -/
structure Particles (N : ℕ) where
  mass : Fin N → ℝ
  potential : (Fin N → Space) → ℝ
  Allowed : ((Fin N → Space) → ℝ) → Prop

def Particles.IsState {N : ℕ} (S : Particles N) (ψ : (Fin N → Space) → ℝ) : Prop :=
  ContDiff ℝ (⊤ : ℕ∞) ψ ∧ HasCompactSupport ψ ∧ S.Allowed ψ ∧ ∫ x, ψ x ^ 2 = 1

noncomputable def kinetic {N : ℕ} (mass : Fin N → ℝ) (ψ : (Fin N → Space) → ℝ)
    (x : Fin N → Space) : ℝ :=
  ∑ i, ∑ k, fderiv ℝ ψ x (Pi.single i (EuclideanSpace.single k 1)) ^ 2 / (2 * mass i)

noncomputable def Particles.energy {N : ℕ} (S : Particles N) (ψ : (Fin N → Space) → ℝ) : ℝ :=
  ∫ x, (kinetic S.mass ψ x + S.potential x * ψ x ^ 2)

noncomputable def Particles.groundEnergy {N : ℕ} (S : Particles N) : ℝ :=
  sInf (S.energy '' {ψ | S.IsState ψ})

/-- The Pauli principle for electrons, of which the first `up` have spin up and the rest spin down. -/
def Pauli {N : ℕ} (up : ℕ) (ψ : (Fin N → Space) → ℝ) : Prop :=
  ∀ i j : Fin N, i ≠ j → (i.val < up ↔ j.val < up) → ∀ x, ψ (x ∘ Equiv.swap i j) = -ψ x

/-- The Coulomb energy of electrons at `x`, among nuclei given as (charge, position). -/
noncomputable def coulomb {N : ℕ} (nuclei : List (ℝ × Space)) (x : Fin N → Space) : ℝ :=
  ∑ i, ((∑ j ∈ Finset.Iio i, 1 / ‖x i - x j‖) - (nuclei.map fun n => n.1 / ‖x i - n.2‖).sum)

/-- The Coulomb repulsion of the nuclei, with each pair counted once. -/
noncomputable def nuclearRepulsion : List (ℝ × Space) → ℝ
  | [] => 0
  | n :: rest => (rest.map fun m => n.1 * m.1 / ‖n.2 - m.2‖).sum + nuclearRepulsion rest

/-- `N` electrons, `up` of them with spin up, among fixed nuclei. -/
noncomputable def molecule (N up : ℕ) (nuclei : List (ℝ × Space)) : Particles N where
  mass _ := 1
  potential x := coulomb nuclei x + nuclearRepulsion nuclei
  Allowed := Pauli up

/-- The same particles, with a further condition on their wave function. -/
def Particles.restrict {N : ℕ} (S : Particles N) (P : ((Fin N → Space) → ℝ) → Prop) : Particles N :=
  { S with Allowed := fun ψ => S.Allowed ψ ∧ P ψ }

/-- The same particles, with `V` added to their potential energy. -/
def Particles.perturb {N : ℕ} (S : Particles N) (V : (Fin N → Space) → ℝ) : Particles N :=
  { S with potential := fun x => S.potential x + V x }

/-- The energy levels, by the min-max principle. They are counted from 0, with multiplicity. -/
noncomputable def Particles.level {N : ℕ} (S : Particles N) (k : ℕ) : ℝ :=
  sInf {E | ∃ ψ : Fin (k + 1) → (Fin N → Space) → ℝ, ∀ c : Fin (k + 1) → ℝ, ∑ a, c a ^ 2 = 1 →
    S.IsState (∑ a, c a • ψ a) ∧ S.energy (∑ a, c a • ψ a) ≤ E}

noncomputable def mean {N : ℕ} (f ψ : (Fin N → Space) → ℝ) : ℝ :=
  ∫ x, f x * ψ x ^ 2

/-- The value of `A` in the ground state, or its least value if there are several: the lower limit of
`A ψ` as the energy of `ψ` tends to the lowest. -/
noncomputable def Particles.groundValue {N : ℕ} (S : Particles N) (A : ((Fin N → Space) → ℝ) → ℝ) : ℝ :=
  sSup {a | ∃ ε > 0, ∀ ψ, S.IsState ψ → S.energy ψ ≤ S.groundEnergy + ε → a ≤ A ψ}

/-- Moving point charges, among any fixed nuclei. Particles with the same label are identical and have
the same spin projection. They are bosons if that label is in `bosons`, and otherwise fermions. -/
noncomputable def moving (N : ℕ) (mass charge : Fin N → ℝ) (label : Fin N → ℕ) (bosons : List ℕ)
    (fixed : List (ℝ × Space)) : Particles N where
  mass := mass
  potential x := (∑ i, ((∑ j ∈ Finset.Iio i, charge i * charge j / ‖x i - x j‖) +
    (fixed.map fun n => charge i * n.1 / ‖x i - n.2‖).sum)) + nuclearRepulsion fixed
  Allowed ψ := ∀ i j, i ≠ j → label i = label j →
    ∀ x, ψ (x ∘ Equiv.swap i j) = if label i ∈ bosons then ψ x else -ψ x

noncomputable def nuclei : List (ℝ × Space) :=
  [(5, !₂[0.013, 0.005, -1.743]), (7, !₂[0.009, 0.017, 1.194]), (1, !₂[-0.008, -2.036, -2.667]),
   (1, !₂[-0.01, 2.006, -2.747]), (1, !₂[1.305, -1.243, 1.932]), (1, !₂[-1.726, -0.625, 1.832]),
   (1, !₂[0.311, 1.756, 2.01])]

noncomputable def particles : Particles 16 :=
  moving 16
    (mass := ![1, 1, 1, 1, 1, 1, 1, 1, 1, 1, 1, 1, 1, 1, 1, 1])
    (charge := ![-1, -1, -1, -1, -1, -1, -1, -1, -1, -1, -1, -1, -1, -1, -1, -1])
    (label := ![0, 0, 0, 0, 0, 0, 0, 0, 0, 0, 0, 0, 0, 0, 0, 0])
    (bosons := [0]) (fixed := nuclei)

noncomputable def quantity : ℝ :=
  particles.groundEnergy

def Claim (bound : ℝ) : Prop :=
  bound ≤ quantity
```

## Numerical facts

These assertions were checked in ball arithmetic. The proof assumes them, as the proposition `Facts` about exact real numbers, with their definitions in the namespace `Numerics`. A body of `...` stands for an array in the certificate.

```python
bits = 64
def nb() -> Nat: ...
def bt(a: Nat) -> Real: ...
def bR(a: Nat, k: Nat) -> Real: ...
def bc(i: Nat, a: Nat) -> Real: ...
def nf() -> Nat: ...
def fc(a: Nat) -> Real: ...
def ft(a: Nat) -> Real: ...
def fP(a: Nat, k: Nat) -> Real: ...
def ns() -> Nat: ...
def sc(a: Nat) -> Real: ...
def st(a: Nat) -> Real: ...
def sR(a: Nat, k: Nat) -> Real: ...
def nn() -> Nat: ...
def lo(i: Nat, k: Nat) -> Real: ...
def side(i: Nat) -> Real: ...
def child(i: Nat) -> Nat: ...
def cuts(i: Nat) -> Nat: ...
def sw(i: Nat, k: Nat) -> Real: ...
def ee() -> Real: ...
def tri(x: Real, y: Real, z: Real, k: Nat) -> Real:
    return x if k == 0 else y if k == 1 else z
@table(7, 3)
def nR(a: Nat, k: Nat) -> Real:
    return tri(0.013,0.005,-1.743,k) if a == 0 else tri(0.009,0.017,1.194,k) if a == 1 else tri(-0.008,-2.036,-2.667,k) if a == 2 else tri(-0.01,2.006,-2.747,k) if a == 3 else tri(1.305,-1.243,1.932,k) if a == 4 else tri(-1.726,-0.625,1.832,k) if a == 5 else tri(0.311,1.756,2.01,k)
def nZ(a: Nat) -> Real:
    return 5 if a == 0 else 7 if a == 1 else 1
def rep() -> Real:
    return sum((nZ(a)*nZ(b)/sqrt(sum((nR(a,k)-nR(b,k))**2 for k in range(3))) if a < b else 0) for a in range(7) for b in range(7))
def KK(t: Real, q: Real) -> Real:
    return 2/sqrt(pi*t)*boys(0,q/t)
def GG(t: Real, q: Real) -> Real:
    return exp(-q/t)/sqrt(pi*t)**3
def bq(a: Nat, b: Nat) -> Real:
    return sum((bR(a,k)-bR(b,k))**2 for k in range(3))
@table(nb(), nb())
def ov(a: Nat, b: Nat) -> Real:
    return GG(bt(a)+bt(b),bq(a,b))
@table(nb(), nb())
def pt(a: Nat, b: Nat) -> Real:
    return bt(a)*bt(b)/(bt(a)+bt(b))
@table(nb(), nb(), 3)
def pR(a: Nat, b: Nat, k: Nat) -> Real:
    return (bt(b)*bR(a,k)+bt(a)*bR(b,k))/(bt(a)+bt(b))
@table(16)
def nrm(i: Nat) -> Real:
    return sum(bc(i,a)*bc(i,b)*ov(a,b) for a in range(nb()) for b in range(nb()))
def oc(i: Nat, a: Nat) -> Real:
    return bc(i,a)/sqrt(nrm(i))
@table(16, nb(), nb())
def den(i: Nat, a: Nat, b: Nat) -> Real:
    return oc(i,a)*oc(i,b)*ov(a,b)
@table(nb(), nb())
def eriRow(a: Nat, b: Nat) -> Real:
    return sum(sum(den(i,a,b)*den(j,c,d) for i in range(16) for j in range(i))*KK(pt(a,b)+pt(c,d),sum((pR(a,b,k)-pR(c,d,k))**2 for k in range(3))) for c in range(nb()) for d in range(nb()))
def kin(i: Nat) -> Real:
    return sum(den(i,a,b)*(6/(bt(a)+bt(b))-4*bq(a,b)/(bt(a)+bt(b))**2) for a in range(nb()) for b in range(nb()))
def att(i: Nat, c: Nat) -> Real:
    return sum(den(i,a,b)*KK(pt(a,b),sum((pR(a,b,k)-nR(c,k))**2 for k in range(3))) for a in range(nb()) for b in range(nb()))
def upper() -> Real:
    return sum(kin(i)/2-sum(nZ(c)*att(i,c) for c in range(7)) for i in range(16))+sum(eriRow(a,b) for a in range(nb()) for b in range(nb()))+rep()
@table(nf(), 3)
def fR(a: Nat, k: Nat) -> Real:
    return nR(a,k) if a < 7 else fP(a,k)
@table(nf())
def al(a: Nat) -> Real:
    return fc(a)-(nZ(a) if a < 7 else 0)
@table(nf())
def be(a: Nat) -> Real:
    return fc(a)*ft(a)/2
def serr(A: Real, B: Real, h: Real) -> Real:
    return h*h*(max(A/2,-A/(1-h))+max(1.5*B,-6*B/(1-h)**3))
def cell(x: Real, y: Real, z: Real, r: Real, s: Real) -> Real:
    @table(nf(), 3)
    def p(a: Nat, k: Nat) -> Real:
        return tri(x,y,z,k)-fR(a,k)
    @table(nf())
    def w(a: Nat) -> Real:
        return sqrt(sum(p(a,k)*p(a,k) for k in range(3))+ft(a))
    r2 = 2*r
    @table(nf())
    def u(a: Nat) -> Real:
        return 1/w(a) if r2 < w(a) else 0
    @table(nf())
    def u3(a: Nat) -> Real:
        return u(a)*u(a)*u(a)
    @table(nf())
    def cu(a: Nat) -> Real:
        return fc(a)*u(a)
    @table(nf(), 3)
    def cp(a: Nat, k: Nat) -> Real:
        return fc(a)*u3(a)*p(a,k)
    @table(nf())
    def g(a: Nat) -> Real:
        return (al(a)+3*be(a)*u(a)*u(a))*u3(a)
    @table(3)
    def F(k: Nat) -> Real:
        return sum(cu(a)*p(a,k) for a in range(nf()))
    @table(3, 3)
    def J(k: Nat, l: Nat) -> Real:
        return (sum(cu(a) for a in range(nf())) if k == l else 0)-sum(cp(a,k)*p(a,l) for a in range(nf()))
    E = sum(abs(fc(a))*(0.58*(r*u(a))**2/(1-r*u(a)) if r2 < w(a) else 1) for a in range(nf()))
    S = sum((al(a)*u(a)+be(a)*u3(a)-serr(al(a)*u(a),be(a)*u3(a),r*u(a)) if r2 < w(a) else al(a)/(w(a)+r)) for a in range(nf()))
    @table(ns(), 3)
    def P(a: Nat, k: Nat) -> Real:
        return tri(x,y,z,k)-sR(a,k)
    @table(ns())
    def q(a: Nat) -> Real:
        return sum(P(a,k)*P(a,k) for k in range(3))
    @table(ns())
    def D(a: Nat) -> Real:
        return sc(a)*(2/sqrt(pi*(s+st(a)))*boys(1,q(a)/(s+st(a)))/(s+st(a)))
    V = sum(sc(a)*KK(s+st(a),q(a))-D(a)*r*r for a in range(ns()))
    L = sum(abs(sum(g(a)*p(a,k) for a in range(nf()))+2*sum(D(a)*P(a,k) for a in range(ns()))+sum(F(l)*J(l,k) for l in range(3)))**2 for k in range(3))
    FF = sqrt(sum(F(k)**2 for k in range(3)))
    JJ = sqrt(sum(J(k,l)**2 for k in range(3) for l in range(3)))
    return S+V-KK(s+s,0)/2-sqrt(L)*r-FF**2/2-FF*E-(JJ*r+E)**2/2 if all(r2 < w(a) or (0 <= al(a) and 0 <= be(a)) for a in range(nf())) else ee()-1
def b0(x: Real) -> Real:
    return sqrt(pi)/2*erf(sqrt(x))/sqrt(x) if 0.000001 < x else boys(0,x)
def b1(b: Real, x: Real) -> Real:
    return (b-exp(-x))/(2*x) if 0.000001 < x else boys(1,x)
# Left out here: 48 repetitive lines, which define cell2.

def fb(a: Nat) -> Real:
    return sqrt(sum(fR(a,k)**2 for k in range(3)))+sqrt(ft(a))
def far() -> Real:
    return -sum(abs(al(a))/(4096-fb(a))+abs(be(a))/(4096-fb(a))**3 for a in range(nf()))-(abs(sum(fc(a) for a in range(nf())))+sum(abs(fc(a))*(2*fb(a)/4096) for a in range(nf())))**2/2-KK(2000000,0)/2
def selfE() -> Real:
    return sum(sc(a)*sc(b)*KK(st(a)+st(b),sum((sR(a,k)-sR(b,k))**2 for k in range(3))) for a in range(ns()) for b in range(ns()))
def sub(i: Nat, a: Nat, b: Nat, c: Nat) -> Real:
    h = side(i)/cuts(i)
    return cell2(lo(i,0)+(a+0.5)*h,lo(i,1)+(b+0.5)*h,lo(i,2)+(c+0.5)*h,0.8661*h,exp(sw(i,3)+sw(i,0)*a+sw(i,1)*b+sw(i,2)*c))
def kid(i: Nat, a: Nat, b: Nat, c: Nat) -> Nat:
    return child(i)+4*a+2*b+c
assert all(0 < bt(a) for a in range(nb()))
assert all(0 < nrm(i) for i in range(16))
assert show(upper()) < -135.5437 #U
assert 7 <= nf() and all(ft(a) == 0 for a in range(7))
assert all(0 <= ft(a) and fb(a) < 4096 for a in range(nf()))
assert all(0 < st(a) and 0 <= sc(a) for a in range(ns()))
assert ee() <= show(far())
assert show(16*ee()-selfE()/2+rep()) >= -172.4754 #L
assert 0 < nn() and side(0) == 8192 and all(lo(0,k) == -4096 for k in range(3))
assert all(0 < cuts(i) or all(i < kid(i,a,b,c) and kid(i,a,b,c) < nn() and side(kid(i,a,b,c)) == side(i)/2 and lo(kid(i,a,b,c),0) == lo(i,0)+a*(side(i)/2) and lo(kid(i,a,b,c),1) == lo(i,1)+b*(side(i)/2) and lo(kid(i,a,b,c),2) == lo(i,2)+c*(side(i)/2) for a in range(2) for b in range(2) for c in range(2)) for i in range(nn()))
assert all(ee() <= sub(i,a,b,c) for i in range(nn()) for a in range(cuts(i)) for b in range(cuts(i)) for c in range(cuts(i)))
```

The certificate's arrays, by value or by size: nb = 61; bt: 61; bR: 61 × 3; bc: 16 × 61; nf = 128; fc: 128; ft: 128; fP: 128 × 3; ns = 24; sc: 24; st: 24; sR: 24 × 3; nn = 14769; lo: 14769 × 3; side: 14769; child: 14769; cuts: 14769; sw: 14769 × 4; ee = -2.193927716620645.

The calls to `show` printed:

```text
[-135.5437764353056434019074 +/- 2.07e-14]
[-0.1718517210662371684954134 +/- 2.30e-19]
[-172.4752730663145074696541 +/- 9.35e-16]
```

## Proof

Comments that start with `-->` or `/->` are Lean's own output: what is new in the first goal and its hypotheses before the next tactic, apart from very long entries. In them, … is a subterm that hasn't changed since that goal or hypothesis was last shown.

```lean
noncomputable section
open Numerics Finset Filter Topology
open scoped Real
def HI {α} [MeasureSpace α] (f : α → ℝ) (v : ℝ) := Integrable f ∧ ∫ x, f x = v
section
variable {α : Type} [MeasureSpace α] {f g : α → ℝ} {a b : ℝ}
lemma HI.add (h : HI f a) (k : HI g b) : HI (fun x => f x+g x) (a+b) := ⟨h.1.add k.1, by rw [integral_add h.1 k.1,h.2,k.2]⟩
lemma HI.sub (h : HI f a) (k : HI g b) : HI (fun x => f x-g x) (a-b) := ⟨h.1.sub k.1, by rw [integral_sub h.1 k.1,h.2,k.2]⟩
lemma HI.mul (h : HI f a) (c : ℝ) : HI (fun x => c*f x) (c*a) := ⟨h.1.const_mul c, by rw [integral_const_mul,h.2]⟩
lemma HI.cg (h : HI f a) (k : ∀ x, f x=g x) (l : a=b) : HI g b := by rwa [← funext k,← l]
lemma HI.sum {ι} (s : Finset ι) {f : ι → α → ℝ} {a : ι → ℝ} (h : ∀ i ∈ s, HI (f i) (a i)) : HI (fun x => ∑ i ∈ s, f i x) (∑ i ∈ s, a i) := …  -- left out, as it's much like another proof
lemma hi (h : Integrable f) : HI f (∫ x, f x) := ⟨h,rfl⟩
lemma HI.le (h : HI f a) (k : HI g b) (l : ∀ᵐ x, f x ≤ g x) : a ≤ b := by
 rw [← h.2,← k.2]; exact integral_mono_ae h.1 k.1 l
end
def vec (f : ℕ → ℝ) : Space := WithLp.toLp 2 fun k => f k
lemma nsq (x : Space) : ‖x‖^2=∑ k, x k^2 := by simp [EuclideanSpace.norm_sq_eq]
lemma inn (x y : Space) : inner ℝ x y=∑ k, x k*y k := by simp [PiLp.inner_apply,mul_comm]
lemma vsq (f : ℕ → ℝ) : ∑ k ∈ range 3, f k^2=‖vec f‖^2 := by rw [nsq,Finset.sum_range]; rfl
lemma vds (f g : ℕ → ℝ) : ∑ k ∈ range 3, (f k-g k)^2=‖vec f-vec g‖^2 := vsq _
def G (t : ℝ) (x : Space) := GG t (‖x‖^2)
lemma Gp {t} (h : 0<t) (x) : 0<G t x := by unfold G GG; /-> ⊢ 0 < rexp (-‖x‖ ^ 2 / t) / √(π * t) ^ 3 -/ positivity
@[fun_prop] lemma Gs (t) : ContDiff ℝ (⊤:ℕ∞) (G t) := ((contDiff_norm_sq ℝ).neg.div_const t).exp.div_const _
@[fun_prop] lemma Gc (t) : Continuous (G t) := (Gs t).continuous
lemma G1 {t} (h : 0<t) : HI (G t) 1 := by
 have : ∫ x, G t x=1 := by
  have := GaussianFourier.integral_rexp_neg_mul_sq_norm (V:=Space) (inv_pos.2 h)
  --> this : ∫ (v : Space), rexp (-t⁻¹ * ‖v‖ ^ 2) = (π / t⁻¹) ^ (↑(Module.finrank ℝ Space) / 2)
  unfold G GG
  --> ⊢ ∫ (x : Space), rexp (-‖x‖ ^ 2 / t) / √(π * t) ^ 3 = 1
  simp_rw [show ∀ q:ℝ, -q/t= -t⁻¹*q from fun q => by ring]
  --> ⊢ ∫ (x : Space), rexp (-t⁻¹ * ‖x‖ ^ 2) / √(π * t) ^ 3 = 1
  rw [integral_div,this,div_eq_one_iff_eq (by positivity),Real.sqrt_eq_rpow,← Real.rpow_natCast,← Real.rpow_mul (by positivity)]
  --> ⊢ (π / t⁻¹) ^ (↑(Module.finrank ℝ Space) / 2) = (π * t) ^ (1 / 2 * ↑3)
  norm_num
 exact ⟨integrable_of_integral_eq_one this,this⟩
lemma HI.sh {f : Space → ℝ} {v} (h : HI f v) (a) : HI (fun x => f (x-a)) v := ⟨h.1.comp_sub_right a,by rw [integral_sub_right_eq_self,h.2]⟩
def mid (s t : ℝ) (a b : Space) : Space := WithLp.toLp 2 fun k => (t*a k+s*b k)/(s+t)
lemma Gm {s t} (h : 0<s) (k : 0<t) (a b x) : G s (x-a)*G t (x-b)=G (s+t) (a-b)*G (s*t/(s+t)) (x-mid s t a b) := by
 simp only [G,GG,div_mul_div_comm,← Real.exp_add,← mul_pow]
 --> ⊢ rexp (-‖x - a‖ ^ 2 / s + -‖x - b‖ ^ 2 / t) / (√(π * s) * √(π * t)) ^ 3 = rexp (-‖a - b‖ ^ 2 / (s + t) + -‖x - mid s t a b‖ ^ 2 / (s * t / (s + t))) / (√(π * (s + t)) * √(π * (s * t / (s + t)))) ^ 3
 congr 2
 --> ⊢ -‖x - a‖ ^ 2 / s + -‖x - b‖ ^ 2 / t = -‖a - b‖ ^ 2 / (s + t) + -‖x - mid s t a b‖ ^ 2 / (s * t / (s + t))
 · simp only [nsq,Fin.sum_univ_three,mid,PiLp.sub_apply]; field_simp; ring
 --> ⊢ √(π * s) * √(π * t) = √(π * (s + t)) * √(π * (s * t / (s + t)))
 · rw [← Real.sqrt_mul (by positivity),← Real.sqrt_mul (by positivity)]; congr 1; /-> ⊢ π * s * (π * t) = π * (s + t) * (π * (s * t / (s + t))) -/ field_simp
lemma G2 {s t} (h : 0<s) (k : 0<t) (a b) : HI (fun x => G s (x-a)*G t (x-b)) (G (s+t) (a-b)) :=
 (((G1 (by positivity)).sh _).mul _).cg (fun x => (Gm h k a b x).symm) (mul_one _)
def K (s : ℝ) (x : Space) := ∫ t in Set.Ioi 0, π*G (s+t) x
lemma Kn {s} (h : 0≤ s) (x) : 0≤K s x := setIntegral_nonneg measurableSet_Ioi fun t (k : 0<t) => (mul_pos Real.pi_pos (Gp (by positivity) _)).le
lemma Ku (s x) (U : Set ℝ) (m : MeasurableSet U) (h : ∀ u ∈ U,0<u) (e : (fun u => (u^2)⁻¹-s) '' U=Set.Ioi 0) : K s x=2/√π*∫ u in U, Real.exp (-‖x‖^2*u^2) := by
 rw [K,← e,integral_image_eq_integral_abs_deriv_smul m (f':=fun u => -(2/u^3)),← integral_const_mul]
 --> ⊢ ∫ (x_1 : ℝ) in U, |(-(2 / x_1 ^ 3))| • (π * G (s + ((x_1 ^ 2)⁻¹ - s)) x) = ∫ (a : ℝ) in U, 2 / √π * rexp (-‖x‖ ^ 2 * a ^ 2)
 · refine setIntegral_congr_fun m fun u k => ?_
   --> u : ℝ;  k : u ∈ U
   --> ⊢ |(-(2 / u ^ 3))| • (π * G (s + ((u ^ 2)⁻¹ - s)) x) = 2 / √π * rexp (-‖x‖ ^ 2 * u ^ 2)
   have p := h u k
   --> p : 0 < u
   simp only [add_sub_cancel,G,GG,abs_neg,smul_eq_mul,div_inv_eq_mul]
   --> ⊢ |2 / u ^ 3| * (π * (rexp (-‖x‖ ^ 2 * u ^ 2) / √(π * (u ^ 2)⁻¹) ^ 3)) = 2 / √π * rexp (-‖x‖ ^ 2 * u ^ 2)
   rw [abs_of_pos (by positivity),Real.sqrt_mul Real.pi_pos.le,Real.sqrt_inv,Real.sqrt_sq p.le]
   --> ⊢ 2 / u ^ 3 * (π * (rexp (-‖x‖ ^ 2 * u ^ 2) / (√π * u⁻¹) ^ 3)) = 2 / √π * rexp (-‖x‖ ^ 2 * u ^ 2)
   field_simp; /-> ⊢ π = √π ^ 2 -/ rw [Real.sq_sqrt Real.pi_pos.le]
 --> ⊢ ∀ x ∈ U, HasDerivWithinAt (fun u => (u ^ 2)⁻¹ - s) (-(2 / x ^ 3)) U x
 · intro u k
   --> u : ℝ;  k : u ∈ U  ⊢ HasDerivWithinAt (fun u => (u ^ 2)⁻¹ - s) (-(2 / u ^ 3)) U u
   have p := h u k
   --> p : 0 < u
   refine ((((hasDerivAt_pow 2 u).inv (by positivity)).sub_const s).congr_deriv ?_).hasDerivWithinAt
   --> ⊢ -(↑2 * u ^ (2 - 1)) / (u ^ 2) ^ 2 = -(2 / u ^ 3)
   norm_num; /-> ⊢ -(2 * u) / (u ^ 2) ^ 2 = -(2 / u ^ 3) -/ field_simp
 --> ⊢ Set.InjOn (fun u => (u ^ 2)⁻¹ - s) U
 · intro a k b l e
   --> a : ℝ;  k : a ∈ U;  b : ℝ;  l : b ∈ U;  e : (fun u => (u ^ 2)⁻¹ - s) a = (fun u => (u ^ 2)⁻¹ - s) b
   --> ⊢ a = b
   exact (sq_eq_sq₀ (h a k).le (h b l).le).1 (by simpa using e)
lemma K0u (x) : K 0 x=2/√π*∫ u in Set.Ioi (0:ℝ), Real.exp (-‖x‖^2*u^2) := by
 refine Ku _ _ _ measurableSet_Ioi (fun _ h => h) (Set.ext fun t => ⟨?_,fun (h : 0<t) => ⟨(√t)⁻¹,by simpa,by simp [h.le]⟩⟩)
 --> t : ℝ  ⊢ t ∈ (fun u => (u ^ 2)⁻¹ - 0) '' Set.Ioi 0 → t ∈ Set.Ioi 0
 rintro ⟨u,h : 0<u,rfl⟩; /-> u : ℝ;  h : 0 < u  ⊢ (fun u => (u ^ 2)⁻¹ - 0) u ∈ Set.Ioi 0 -/ simp [h]
lemma K0 (x) : K 0 x=1/‖x‖ := by
 rw [K0u,integral_gaussian_Ioi,Real.sqrt_div Real.pi_pos.le,Real.sqrt_sq (norm_nonneg _)]; /-> ⊢ 2 / √π * (√π / ‖x‖ / 2) = 1 / ‖x‖ -/ field_simp
lemma Ksu {s} (h : 0<s) (x) : K s x=2/√π*∫ u in Set.Ioo 0 (√s)⁻¹, Real.exp (-‖x‖^2*u^2) := by
 refine Ku _ _ _ measurableSet_Ioo (fun _ h => h.1) (Set.ext fun t => ⟨?_,fun (k : 0<t) => ⟨(√(s+t))⁻¹,⟨by positivity,by gcongr; linarith⟩,by simp [(add_pos h k).le]⟩⟩)
 --> t : ℝ  ⊢ t ∈ (fun u => (u ^ 2)⁻¹ - s) '' Set.Ioo 0 (√s)⁻¹ → t ∈ Set.Ioi 0
 rintro ⟨u,⟨a,b⟩,rfl⟩
 --> u : ℝ;  a : 0 < u;  b : u < (√s)⁻¹  ⊢ (fun u => (u ^ 2)⁻¹ - s) u ∈ Set.Ioi 0
 rw [← Real.sqrt_inv,Real.lt_sqrt a.le] at b
 --> b : u ^ 2 < s⁻¹
 exact sub_pos.2 ((lt_inv_comm₀ (by positivity) h).1 b)
lemma KE {s} (h : 0<s) (x) : K s x=KK s (‖x‖^2) := by
 have p := Real.sqrt_pos.2 h
 --> p : 0 < √s
 have := intervalIntegral.integral_comp_div (a:=0) (b:=1) (fun u => Real.exp (-‖x‖^2*u^2)) p.ne'
 --> this : ∫ (x_1 : ℝ) in 0..1, rexp (-‖x‖ ^ 2 * (x_1 / √s) ^ 2) = √s • ∫ (x_1 : ℝ) in 0 / √s..1 / √s, rexp (-‖x‖ ^ 2 * x_1 ^ 2)
 simp only [div_pow,Real.sq_sqrt h.le,zero_div,one_div,smul_eq_mul] at this
 --> this : ∫ (x_1 : ℝ) in 0..1, rexp (-‖x‖ ^ 2 * (x_1 ^ 2 / s)) = √s * ∫ (x_1 : ℝ) in 0..(√s)⁻¹, rexp (-‖x‖ ^ 2 * x_1 ^ 2)
 rw [Ksu h,← integral_Ioc_eq_integral_Ioo,← intervalIntegral.integral_of_le (by positivity),KK,boys]
 simp only [mul_zero,pow_zero,one_mul,show ∀ q u:ℝ, -(q/s)*u= -q*(u/s) from fun _ _ => by ring]
 --> ⊢ … = 2 / √(π * s) * ∫ (t : ℝ) in 0..1, rexp (-‖x‖ ^ 2 * (t ^ 2 / s))
 rw [this,Real.sqrt_mul Real.pi_pos.le,← mul_assoc]; congr 1; /-> ⊢ 2 / √π = 2 / (√π * √s) * √s -/ field_simp
lemma Kle {s} (h : 0<s) {x} (k : x≠0) : K s x≤1/‖x‖ := by
 rw [← K0,K0u,Ksu h]
 --> ⊢ 2 / √π * ∫ (u : ℝ) in Set.Ioo 0 (√s)⁻¹, rexp (-‖x‖ ^ 2 * u ^ 2) ≤ 2 / √π * ∫ (u : ℝ) in Set.Ioi 0, rexp (-‖x‖ ^ 2 * u ^ 2)
 exact mul_le_mul_of_nonneg_left (setIntegral_mono_set (integrable_exp_neg_mul_sq (by positivity)).integrableOn (ae_of_all _ fun _ => (Real.exp_pos _).le) (ae_of_all _ fun _ h => h.1)) (by positivity)
lemma Ki {s} (h : 0<s) (x) : Integrable (fun t => π*G (s+t) x) (volume.restrict (Set.Ioi 0)) := by
 apply Integrable.of_integral_ne_zero
 --> ⊢ ∫ (a : ℝ) in Set.Ioi 0, π * G (s + a) x ≠ 0
 change K s x≠0
 rw [KE h]
 --> ⊢ KK s (‖x‖ ^ 2) ≠ 0
 exact (mul_pos (by positivity) (intervalIntegral.intervalIntegral_pos_of_pos (Continuous.intervalIntegrable (by fun_prop) _ _) (by simp [Real.exp_pos]) one_pos)).ne'
lemma fub {α β} [MeasurableSpace α] [MeasurableSpace β] {μ : Measure α} {ν : Measure β} [SFinite μ] [SFinite ν] (f : α × β → ℝ) {g : α → ℝ} (i : Integrable g μ) (m : Measurable f) (h : ∀ᵐ x ∂μ, (∀ y,0≤f (x,y)) ∧ Integrable (fun y => f (x,y)) ν ∧ ∫ y,f (x,y) ∂ν=g x) : Integrable f (μ.prod ν) ∧ ∫ z,f z ∂μ.prod ν=∫ x,g x ∂μ := by
 have : Integrable f (μ.prod ν) := (integrable_prod_iff m.aestronglyMeasurable).2 ⟨h.mono fun _ h => h.2.1,i.congr (h.mono fun x h => by simp only [Real.norm_of_nonneg (h.1 _),h.2.2])⟩
 exact ⟨this,(integral_prod _ this).trans (integral_congr_ae (h.mono fun _ h => h.2.2))⟩
lemma GK {s t} (h : 0<s) (k : 0≤t) (a b) : HI (fun x => G s (x-a)*K t (x-b)) (K (s+t) (a-b)) := by
 obtain ⟨i,e⟩ := fub (ν:=volume) (fun p : ℝ × Space => G s (p.2-a)*(π*G (t+p.1) (p.2-b))) (Ki (s:=s+t) (by positivity) (a-b)) (by unfold G GG; fun_prop) (by
  --> ⊢ ∀ᵐ (x : ℝ) ∂volume.restrict (Set.Ioi 0), (∀ (y : Space), 0 ≤ G s ((x, y).2 - a) * (π * G (t + (x, y).1) ((x, y).2 - b))) ∧ Integrable (fun y => G s ((x, y).2 - a) * (π * G (t + (x, y).1) ((x, y).2 - b))) volume ∧ ∫ (y : Space), G s ((x, y).2 - a) * (π * G (t + (x, y).1) ((x, y).2 - b)) = π * G (s + t + x) (a - b)
  filter_upwards [ae_restrict_mem measurableSet_Ioi] with u (p : 0<u)
  --> u : ℝ;  p : 0 < u
  --> ⊢ (∀ (y : Space), 0 ≤ G s (y - a) * (π * G (t + u) (y - b))) ∧ Integrable (fun y => G s (y - a) * (π * G (t + u) (y - b))) volume ∧ ∫ (y : Space), G s (y - a) * (π * G (t + u) (y - b)) = π * G (s + t + u) (a - b)
  have q : 0<t+u := by positivity
  exact ⟨fun y => (mul_pos (Gp h _) (mul_pos Real.pi_pos (Gp q _))).le,((G2 h q a b).mul π).cg (fun _ => by ring) (by rw [add_assoc])⟩)
 --> i : Integrable (fun p => G s (p.2 - a) * (π * G (t + p.1) (p.2 - b))) ((volume.restrict (Set.Ioi 0)).prod volume)
 --> e : ∫ (z : ℝ × Space), G s (z.2 - a) * (π * G (t + z.1) (z.2 - b)) ∂(volume.restrict (Set.Ioi 0)).prod volume = ∫ (x : ℝ) in Set.Ioi 0, π * G (s + t + x) (a - b)
 rw [integral_prod_symm _ i] at e
 --> e : ∫ (y : Space), ∫ (x : ℝ) in Set.Ioi 0, G s ((x, y).2 - a) * (π * G (t + (x, y).1) ((x, y).2 - b)) = …
 exact HI.cg ⟨i.integral_prod_right,e⟩ (fun x => by dsimp only; exact integral_const_mul _ _) rfl
lemma PD {ι} (S : Finset ι) (c t : ι → ℝ) (R : ι → Space) (h : ∀ i ∈ S,0<t i) : 0≤∑ i ∈ S,∑ j ∈ S,c i*c j*K (t i+t j) (R i-R j) := by
 rw [← sum_product']
 --> ⊢ 0 ≤ ∑ x ∈ S ×ˢ S, c x.1 * c x.2 * K (t x.1 + t x.2) (R x.1 - R x.2)
 simp only [K,← integral_const_mul]
 --> ⊢ 0 ≤ ∑ x ∈ S ×ˢ S, ∫ (a : ℝ) in Set.Ioi 0, c x.1 * c x.2 * (π * G (t x.1 + t x.2 + a) (R x.1 - R x.2))
 rw [← integral_finset_sum _ fun p k => (Ki (add_pos (h _ (mem_product.1 k).1) (h _ (mem_product.1 k).2)) _).const_mul _]
 --> ⊢ 0 ≤ ∫ (a : ℝ) in Set.Ioi 0, ∑ i ∈ S ×ˢ S, c i.1 * c i.2 * (π * G (t i.1 + t i.2 + a) (R i.1 - R i.2))
 refine setIntegral_nonneg measurableSet_Ioi fun u (p : 0<u) => ?_
 --> u : ℝ;  p : 0 < u  ⊢ 0 ≤ ∑ i ∈ S ×ˢ S, c i.1 * c i.2 * (π * G (t i.1 + t i.2 + u) (R i.1 - R i.2))
 have := HI.sum S fun i a => HI.sum S fun j b => (G2 (add_pos (h i a) (half_pos p)) (add_pos (h j b) (half_pos p)) (R i) (R j)).mul π |>.mul (c i*c j)
 --> this : HI (fun x => ∑ i ∈ S, ∑ i_1 ∈ S, c i * c i_1 * (π * (G (t i + u / 2) (x - R i) * G (t i_1 + u / 2) (x - R i_1)))) (∑ i ∈ S, ∑ i_1 ∈ S, c i * c i_1 * (π * G (t i + u / 2 + (t i_1 + u / 2)) (R i - R i_1)))
 simp only [add_add_add_comm _ (u/2),add_halves] at this
 --> this : HI … (∑ x ∈ S, ∑ x_1 ∈ S, c x * c x_1 * (π * G (t x + t x_1 + u) (R x - R x_1)))
 rw [sum_product,← this.2]
 --> ⊢ 0 ≤ ∫ (x : Space), (fun x => ∑ i ∈ S, ∑ i_1 ∈ S, c i * c i_1 * (π * (G (t i + u / 2) (x - R i) * G (t i_1 + u / 2) (x - R i_1)))) x
 refine integral_nonneg fun x => (mul_nonneg Real.pi_pos.le (mul_self_nonneg (∑ i ∈ S,c i*G (t i+u/2) (x-R i)))).trans_eq ?_
 --> x : Space
 --> ⊢ π * ((∑ i ∈ S, c i * G (t i + u / 2) (x - R i)) * ∑ i ∈ S, c i * G (t i + u / 2) (x - R i)) = …
 rw [sum_mul_sum]; simp only [mul_sum]; congr! 2; /-> x✝¹ : ι;  a✝¹ : x✝¹ ∈ S;  x✝ : ι;  a✝ : x✝ ∈ S  ⊢ π * (c x✝¹ * G (t x✝¹ + u / 2) (x - R x✝¹) * (c x✝ * G (t x✝ + u / 2) (x - R x✝))) = c x✝¹ * c x✝ * (π * (G (t x✝¹ + u / 2) (x - R x✝¹) * G (t x✝ + u / 2) (x - R x✝))) -/ ring
lemma Gb {t} (h : 0<t) : ∃ C, 0≤C ∧ ∀ x,(1+‖x‖^2)*G t x≤C*G (2*t) x := by
 refine ⟨(1+2*t)*√(π*(2*t))^3/√(π*t)^3,by positivity,fun x => ?_⟩
 --> x : Space  ⊢ (1 + ‖x‖ ^ 2) * G t x ≤ (1 + 2 * t) * √(π * (2 * t)) ^ 3 / √(π * t) ^ 3 * G (2 * t) x
 have a : 1+‖x‖^2≤(1+2*t)*Real.exp (‖x‖^2/(2*t)) := by
  grw [← Real.add_one_le_exp]; field_simp; /-> ⊢ (1 + ‖x‖ ^ 2) * 2 * t ≤ (1 + 2 * t) * (‖x‖ ^ 2 + 2 * t) -/ nlinarith [sq_nonneg ‖x‖]
 refine (mul_le_mul_of_nonneg_right a (Gp h x).le).trans_eq ?_
 --> ⊢ (1 + 2 * t) * rexp (‖x‖ ^ 2 / (2 * t)) * G t x = (1 + 2 * t) * √(π * (2 * t)) ^ 3 / √(π * t) ^ 3 * G (2 * t) x
 unfold G GG
 --> ⊢ … * (rexp (-‖x‖ ^ 2 / t) / √(π * t) ^ 3) = … * (rexp (-‖x‖ ^ 2 / (2 * t)) / √(π * (2 * t)) ^ 3)
 rw [show -‖x‖^2/(2*t)=‖x‖^2/(2*t)+ -‖x‖^2/t by ring,Real.exp_add]; /-> ⊢ … = … * (rexp (‖x‖ ^ 2 / (2 * t)) * rexp (-‖x‖ ^ 2 / t) / √(π * (2 * t)) ^ 3) -/ field_simp
lemma Gi {t} (h : 0<t) (f : Space → ℝ) (c : Continuous f) (b : ∀ x,|f x|≤1+‖x‖^2) : Integrable fun x => f x*G t x := by
 obtain ⟨C,_,k⟩ := Gb h
 --> C : ℝ;  left✝ : 0 ≤ C;  k : ∀ (x : Space), (1 + ‖x‖ ^ 2) * G t x ≤ C * G (2 * t) x
 refine ((G1 (t:=2*t) (by positivity)).mul C).1.mono' (by fun_prop) (ae_of_all _ fun x => le_trans ?_ (k x))
 --> x : Space  ⊢ ‖f x * G t x‖ ≤ (1 + ‖x‖ ^ 2) * G t x
 rw [norm_mul,Real.norm_of_nonneg (Gp h x).le]; /-> ⊢ ‖f x‖ * G t x ≤ (1 + ‖x‖ ^ 2) * G t x -/ exact mul_le_mul_of_nonneg_right (b x) (Gp h x).le
abbrev e3 (k : Fin 3) : Space := EuclideanSpace.single k 1
lemma ld {E} [NormedAddCommGroup E] [NormedSpace ℝ E] {f : E → ℝ} (h : ContDiff ℝ (⊤:ℕ∞) f) (x v : E) : HasDerivAt (fun t:ℝ => f (x+t•v)) (fderiv ℝ f x v) 0 := (h.differentiable (by simp) x).hasFDerivAt.hasLineDerivAt v
lemma dq (x : Space) (k) : HasDerivAt (fun t:ℝ => ‖x+t•e3 k‖^2) (2*x k) 0 :=
 (((hasDerivAt_id' (0:ℝ)).smul_const (e3 k)).const_add x).norm_sq.congr_deriv (by simp [inn])
lemma dc (x : Space) (k) : HasDerivAt (fun t:ℝ => (x+t•e3 k) k) 1 0 := by simpa using (hasDerivAt_id' (0:ℝ)).const_add (x k)
lemma dG (s x k) : HasDerivAt (fun t:ℝ => G s (x+t•e3 k)) (-2/s*(x k*G s x)) 0 :=
 (((dq x k).neg.div_const s).exp.div_const _).congr_deriv (by simp [G,GG]; /-> ⊢ rexp (-‖x‖ ^ 2 / s) * (-(2 * x.ofLp k) / s) / √(π * s) ^ 3 = -2 / s * (x.ofLp k * (rexp (-‖x‖ ^ 2 / s) / √(π * s) ^ 3)) -/ ring)
lemma mom {t} (h : 0<t) (k) (a b : ℝ) : HI (fun x : Space => (x k+a)*(x k+b)*G t x) (t/2+a*b) := by
 have l (x : Space) : x k^2≤‖x‖^2 := by rw [nsq]; /-> ⊢ x.ofLp k ^ 2 ≤ ∑ k, x.ofLp k ^ 2 -/ exact single_le_sum (fun i _ => sq_nonneg (x i)) (mem_univ k)
 have i := Gi h (fun x => x k) (by fun_prop) fun x => by nlinarith [l x,sq_abs (x k),sq_nonneg (|x k|-1)]
 --> i : Integrable (fun x => x.ofLp k * G t x) volume
 have j := Gi h (fun x => x k^2) (by fun_prop) fun x => by rw [abs_sq]; /-> x : Space  ⊢ x.ofLp k ^ 2 ≤ 1 + ‖x‖ ^ 2 -/ linarith [l x]
 --> j : Integrable (fun x => x.ofLp k ^ 2 * G t x) volume
 have z := integral_neg_eq_self (fun x : Space => x k*G t x) volume
 --> z : ∫ (x : Space), (-x).ofLp k * G t (-x) = ∫ (x : Space), x.ofLp k * G t x
 simp only [show ∀ x,G t (-x)=G t x by simp [G],PiLp.neg_apply,neg_mul,integral_neg] at z
 --> z : -∫ (a : Space), a.ofLp k * G t a = ∫ (x : Space), x.ofLp k * G t x
 have u : HI (fun x : Space => x k*(-2/t*(x k*G t x))) _ := ((hi j).mul (-2/t)).cg (fun _ => by ring) rfl
 --> u : HI (fun x => x.ofLp k * (-2 / t * (x.ofLp k * G t x))) (-2 / t * ∫ (x : Space), x.ofLp k ^ 2 * G t x)
 have v := integral_bilinear_hasLineDerivAt_right_eq_neg_left_of_integrable (μ:=volume) (B:=ContinuousLinearMap.mul ℝ ℝ) (f:=fun x : Space => x k) (f':=fun _ => 1) (g:=G t) (g':=fun x => -2/t*(x k*G t x)) (v:=e3 k) ((G1 h).mul 1).1 u.1 i (fun x _ => dc x k) (fun x _ => dG t x k)
 --> v : ∫ (x : Space), ((ContinuousLinearMap.mul ℝ ℝ) (x.ofLp k)) (-2 / t * (x.ofLp k * G t x)) = -∫ (x : Space), ((ContinuousLinearMap.mul ℝ ℝ) 1) (G t x)
 simp only [ContinuousLinearMap.mul_apply',one_mul,u.2,(G1 h).2] at v
 --> v : -2 / t * ∫ (x : Space), x.ofLp k ^ 2 * G t x = -1
 refine (((hi j).add ((hi i).mul (a+b))).add ((G1 h).mul (a*b))).cg (fun _ => by ring) ?_
 --> ⊢ ((∫ (x : Space), x.ofLp k ^ 2 * G t x) + (a + b) * ∫ (x : Space), x.ofLp k * G t x) + a * b * 1 = t / 2 + a * b
 rw [show ∫ x:Space,x k*G t x=0 by linarith]; field_simp at v; /-> v : -(2 * ∫ (x : Space), x.ofLp k ^ 2 * G t x) = -t  ⊢ (∫ (x : Space), x.ofLp k ^ 2 * G t x) + (a + b) * 0 + a * b * 1 = t / 2 + a * b -/ linarith
lemma Gkin {s t} (h : 0<s) (k : 0<t) (a b : Space) : HI (fun x => ∑ l,(-2/s*((x-a) l*G s (x-a)))*(-2/t*((x-b) l*G t (x-b)))) (G (s+t) (a-b)*(6/(s+t)-4*‖a-b‖^2/(s+t)^2)) := by
 refine (HI.sum univ fun l _ => ((mom (t:=s*t/(s+t)) (by positivity) l (mid s t a b l-a l) (mid s t a b l-b l)).sh (mid s t a b)).mul (4/s/t*G (s+t) (a-b))).cg (fun x => sum_congr rfl fun l _ => ?_) ?_
 --> x : Space;  l : Fin 3;  x✝ : l ∈ univ
 --> ⊢ 4 / s / t * G (s + t) (a - b) * (((x - mid s t a b).ofLp l + ((mid s t a b).ofLp l - a.ofLp l)) * ((x - mid s t a b).ofLp l + ((mid s t a b).ofLp l - b.ofLp l)) * G (s * t / (s + t)) (x - mid s t a b)) = …
 · simp only [PiLp.sub_apply]; /-> ⊢ 4 / s / t * G (s + t) (a - b) * ((x.ofLp l - (mid s t a b).ofLp l + ((mid s t a b).ofLp l - a.ofLp l)) * (x.ofLp l - (mid s t a b).ofLp l + ((mid s t a b).ofLp l - b.ofLp l)) * …) = -2 / s * ((x.ofLp l - a.ofLp l) * G s (x - a)) * (-2 / t * ((x.ofLp l - b.ofLp l) * G t (x - b))) -/ linear_combination (-4/s/t*(x l-a l)*(x l-b l))*Gm h k a b x
 --> ⊢ ∑ i, 4 / s / t * G (s + t) (a - b) * (s * t / (s + t) / 2 + ((mid s t a b).ofLp i - a.ofLp i) * ((mid s t a b).ofLp i - b.ofLp i)) = G (s + t) (a - b) * …
 · simp only [nsq,Fin.sum_univ_three,mid,PiLp.sub_apply]; field_simp; ring
lemma HI.pi {n} {f : Fin n → Space → ℝ} {v : Fin n → ℝ} (h : ∀ i,HI (f i) (v i)) : HI (fun x : Fin n → Space => ∏ i,f i (x i)) (∏ i,v i) := …  -- left out, as it's much like another proof
lemma one' {n} {f : Fin n → Space → ℝ} (h : ∀ i,HI (f i) 1) (i) {g : Space → ℝ} {v} (k : HI g v) : HI (fun x : Fin n → Space => (∏ l ∈ univ.erase i,f l (x l))*g (x i)) v := by
 refine (HI.pi (f:=fun l => if l=i then g else f l) (v:=fun l => if l=i then v else 1) fun l => by split_ifs; exacts [k,h l]).cg (fun x => ?_) (by simp)
 --> x : Fin n → Space
 --> ⊢ ∏ i_1, (if i_1 = i then g else f i_1) (x i_1) = (∏ l ∈ univ.erase i, f l (x l)) * g (x i)
 rw [← prod_erase_mul _ _ (mem_univ i),if_pos rfl]; congr 1
 --> ⊢ ∏ x_1 ∈ univ.erase i, (if x_1 = i then g else f x_1) (x x_1) = ∏ l ∈ univ.erase i, f l (x l)
 exact prod_congr rfl fun l m => by rw [if_neg (ne_of_mem_erase m)]
lemma one {n} {f : Fin n → Space → ℝ} (h : ∀ i,HI (f i) 1) (i) {g : Space → ℝ} {v} (k : HI (fun x => f i x*g x) v) : HI (fun x : Fin n → Space => (∏ l,f l (x l))*g (x i)) v :=
 (one' h i k).cg (fun x => by rw [← mul_assoc,prod_erase_mul _ _ (mem_univ i)]) rfl
abbrev Cf := Fin 16 → Space
lemma two {f : Fin 16 → Space → ℝ} (h : ∀ i,HI (f i) 1) (c : ∀ i,Continuous (f i)) (p : ∀ i x,0≤f i x) {i j} (n : j≠i) {g : Space → ℝ} {v} (k : ∀ x,HI (fun y => f j y*K 0 (y-x)) (g x)) (l : HI (fun x => f i x*g x) v) : HI (fun x : Cf => (∏ l,f l (x l))*(1/‖x i-x j‖)) v := by
 obtain ⟨j,rfl⟩ := Fin.exists_succAbove_eq n
 --> j : Fin 15;  n : i.succAbove j ≠ i
 --> k : ∀ (x : Space), HI (fun y => f (i.succAbove j) y * K 0 (y - x)) (g x)
 --> ⊢ HI (fun x => (∏ l, f l (x l)) * (1 / ‖x i - x (i.succAbove j)‖)) v
 have m := fun i => (c i).measurable
 --> m : ∀ (i : Fin 16), Measurable (f i)
 obtain ⟨a,b⟩ := fub (ν:=volume) (fun z : Space × (Fin 15 → Space) => f i z.1*((∏ l,f (i.succAbove l) (z.2 l))*K 0 (z.2 j-z.1))) l.1 (by simp only [K0]; fun_prop) (ae_of_all _ fun x => ⟨fun y => mul_nonneg (p _ _) (mul_nonneg (prod_nonneg fun _ _ => p _ _) (Kn le_rfl _)),(one (fun l => h (i.succAbove l)) j (k x)).mul (f i x)⟩)
 --> a : Integrable (fun z => f i z.1 * ((∏ l, f (i.succAbove l) (z.2 l)) * K 0 (z.2 j - z.1))) (volume.prod volume)
 --> b : ∫ (z : Space × (Fin 15 → Space)), f i z.1 * ((∏ l, f (i.succAbove l) (z.2 l)) * K 0 (z.2 j - z.1)) ∂volume.prod volume = ∫ (x : Space), f i x * g x
 have M := volume_preserving_piFinSuccAbove (fun _ : Fin 16 => Space) i
 --> M : MeasurePreserving (⇑(MeasurableEquiv.piFinSuccAbove (fun x => Space) i)) volume volume
 refine HI.cg ⟨M.integrable_comp_of_integrable a,(M.integral_comp' _).trans b⟩ (fun x => ?_) l.2
 --> x : Cf
 --> ⊢ ((fun z => f i z.1 * ((∏ l, f (i.succAbove l) (z.2 l)) * K 0 (z.2 j - z.1))) ∘ ⇑(MeasurableEquiv.piFinSuccAbove (fun x => Space) i)) x = …
 rw [Fin.prod_univ_succAbove _ i,norm_sub_rev,← K0,mul_assoc]; /-> ⊢ … = f i (x i) * ((∏ i_1, f (i.succAbove i_1) (x (i.succAbove i_1))) * K 0 (x (i.succAbove j) - x i)) -/ rfl
lemma loc {V f : Cf → ℝ} (h : Integrable fun x : Cf => (∏ l,G 1 (x l-0))*V x) (c : Continuous f) (s : HasCompactSupport f) : Integrable fun x => V x*f x := by
 have p (x : Cf) : (∏ l,G 1 (x l-0))≠0 := (prod_pos fun _ _ => Gp one_pos _).ne'
 have d : Continuous fun x : Cf => f x*(∏ l,G 1 (x l-0))⁻¹ := c.mul (Continuous.inv₀ (by fun_prop) p)
 obtain ⟨C,b⟩ := d.bounded_above_of_compact_support s.mul_right
 --> C : ℝ;  b : ∀ (x : Cf), ‖f x * (∏ l, G 1 (x l - 0))⁻¹‖ ≤ C
 exact (h.bdd_mul d.aestronglyMeasurable (ae_of_all _ b)).congr (ae_of_all _ fun x => by have := p x; dsimp only; /-> x : Cf;  this : ∏ l, G 1 (x l - 0) ≠ 0  ⊢ f x * (∏ l, G 1 (x l - 0))⁻¹ * ((∏ l, G 1 (x l - 0)) * V x) = V x * f x -/ field_simp)
lemma loc1 {f : Cf → ℝ} (c : Continuous f) (s : HasCompactSupport f) (i R) : Integrable fun x : Cf => 1/‖x i-R‖*f x := by
 simpa only [K0] using loc (one (fun _ => (G1 one_pos).sh 0) i (GK one_pos le_rfl 0 R)).1 c s
lemma Ks (s a b) : K s (a-b)=K s (b-a) := by simp only [K,G,norm_sub_rev]
lemma loc2 {f : Cf → ℝ} (c : Continuous f) (s : HasCompactSupport f) {i j} (n : j≠i) : Integrable fun x : Cf => 1/‖x i-x j‖*f x :=
 loc (two (fun _ => (G1 one_pos).sh 0) (by fun_prop) (fun _ _ => (Gp one_pos _).le) n (fun x => (GK one_pos le_rfl 0 x).cg (fun _ => rfl) (Ks _ _ _)) (GK one_pos (by norm_num) 0 0)).1 c s
def Vn (x : Space) := ∑ a ∈ range 7,nZ a*(1/‖x-vec (nR a)‖)
def VV (x : Cf) := ∑ i,((∑ j ∈ Iio i,1/‖x i-x j‖)-Vn (x i))+rep
lemma nuc : nuclei=[0,1,2,3,4,5,6].map fun a => (nZ a,vec (nR a)) := by
 have this (f) : vec f= !₂[f 0,f 1,f 2] := by ext k; /-> k : Fin 3  ⊢ (vec f).ofLp k = !₂[f 0, f 1, f 2].ofLp k -/ fin_cases k <;> rfl
 simp [nuclei,this,nZ,nR,tri]
lemma pot : particles.potential=VV := by
 have c : (![-1,-1,-1,-1,-1,-1,-1,-1,-1,-1,-1,-1,-1,-1,-1,-1] : Fin 16 → ℝ)=fun _ => -1 := by ext i; /-> i : Fin (Nat.succ 15)  ⊢ ![-1, -1, -1, -1, -1, -1, -1, -1, -1, -1, -1, -1, -1, -1, -1, -1] i = -1 -/ fin_cases i <;> rfl
 --> c : ![-1, -1, -1, -1, -1, -1, -1, -1, -1, -1, -1, -1, -1, -1, -1, -1] = fun x => -1
 ext x; simp only [particles,moving,c,VV,nuc]
 --> x : Fin 16 → Space
 --> ⊢ ∑ x_1, (∑ x_2 < x_1, -1 * -1 / ‖x x_1 - x x_2‖ + (List.map (fun n => -1 * n.1 / ‖x x_1 - n.2‖) (List.map (fun a => (nZ a, vec (nR a))) [0, 1, 2, 3, 4, 5, 6])).sum) + nuclearRepulsion (List.map (fun a => (nZ a, vec (nR a))) [0, 1, 2, 3, 4, 5, 6]) = ∑ i, (∑ j < i, 1 / ‖x i - x j‖ - Vn (x i)) + rep
 congr 1
 --> ⊢ ∑ x_1, (∑ x_2 < x_1, -1 * -1 / ‖x x_1 - x x_2‖ + (List.map (fun n => -1 * n.1 / ‖x x_1 - n.2‖) (List.map (fun a => (nZ a, vec (nR a))) [0, 1, 2, 3, 4, 5, 6])).sum) = ∑ i, (∑ j < i, 1 / ‖x i - x j‖ - Vn (x i))
 · refine sum_congr rfl fun i _ => ?_
   --> i : Fin 16;  x✝ : i ∈ univ
   --> ⊢ ∑ x_1 < i, -1 * -1 / ‖x i - x x_1‖ + (List.map (fun n => -1 * n.1 / ‖x i - n.2‖) …).sum = ∑ j < i, 1 / ‖x i - x j‖ - Vn (x i)
   simp [Vn,sum_range_succ]; ring
 --> ⊢ nuclearRepulsion (List.map (fun a => (nZ a, vec (nR a))) [0, 1, 2, 3, 4, 5, 6]) = rep
 · simp only [rep,vds,Real.sqrt_sq (norm_nonneg _)]
   --> ⊢ … = ∑ x ∈ range 7, ∑ x_1 ∈ range 7, if x < x_1 then nZ x * nZ x_1 / ‖vec (nR x) - vec (nR x_1)‖ else 0
   simp [nuclearRepulsion,sum_range_succ]; ring
def eN (i : Fin 16) (k : Fin 3) : Cf := Pi.single i (e3 k)
def TT (f : Cf → ℝ) (x : Cf) := ∑ i,∑ k,fderiv ℝ f x (eN i k)^2/2
lemma ene (f) : particles.energy f=∫ x,TT f x+VV x*f x^2 := by
 have this (i) : particles.mass i=1 := by fin_cases i <;> rfl
 simp only [Particles.energy,pot,kinetic,this,mul_one]; /-> ⊢ ∫ (x : Fin 16 → Space), ∑ x_1, ∑ x_2, (fderiv ℝ f x) (Pi.single x_1 (EuclideanSpace.single x_2 1)) ^ 2 / 2 + VV x * f x ^ 2 = ∫ (x : Cf), TT f x + VV x * f x ^ 2 -/ rfl
lemma alw (f) : particles.Allowed f ↔ ∀ i j,i≠j → ∀ x : Cf,f (x ∘ Equiv.swap i j)=f x := …  -- left out, as it's much like another proof
structure Ts (f : Cf → ℝ) : Prop where
 s : ContDiff ℝ (⊤:ℕ∞) f
 k : HasCompactSupport f
lemma csq {f : Cf → ℝ} (h : HasCompactSupport f) : HasCompactSupport fun x => f x^2 := h.comp_left (g:=fun t:ℝ => t^2) (by simp)
section
variable {f : Cf → ℝ} (h : Ts f)
include h
lemma Ts.d (v) : Continuous fun x => fderiv ℝ f x v := (h.s.continuous_fderiv (by simp)).clm_apply continuous_const
lemma Ts.n : Integrable fun x => f x^2 := (h.s.continuous.pow 2).integrable_of_hasCompactSupport (csq h.k)
lemma Ts.t : Integrable (TT f) := integrable_finset_sum _ fun i _ => integrable_finset_sum _ fun k _ => (((h.d _).pow 2).integrable_of_hasCompactSupport (csq (h.k.fderiv_apply ℝ _))).div_const 2
lemma Ts.v : Integrable fun x => VV x*f x^2 := by
 have c : Continuous fun x => f x^2 := h.s.continuous.pow 2
 simp only [VV,Vn,add_mul,sub_mul,sum_mul,mul_assoc]
 --> ⊢ Integrable (fun x => ∑ x_1, (∑ i < x_1, 1 / ‖x x_1 - x i‖ * f x ^ 2 - ∑ x_2 ∈ range 7, nZ x_2 * (1 / ‖x x_1 - vec (nR x_2)‖ * f x ^ 2)) + rep * f x ^ 2) volume
 exact ((HI.sum univ fun i _ => (HI.sum (Iio i) fun j m => hi (loc2 c (csq h.k) (mem_Iio.1 m).ne)).sub (HI.sum _ fun a _ => (hi (loc1 c (csq h.k) i _)).mul _)).add ((hi h.n).mul _)).1
end
lemma tria (w : Fin 16 → Fin 16 → ℝ) (h : ∀ i j,w i j=w j i) : ∑ i,∑ j,w i j=2*(∑ i,∑ j ∈ Iio i,w i j)+∑ i,w i i := …  -- left out, as it's much like another proof
lemma Vsym (p : Equiv.Perm (Fin 16)) (x : Cf) : VV (x ∘ p)=VV x := by
 have a (x : Cf) : VV x=(∑ i,∑ j,1/‖x i-x j‖)/2-∑ i,Vn (x i)+rep := by
  rw [tria _ fun i j => by rw [norm_sub_rev]]; /-> ⊢ VV x = (2 * ∑ i, ∑ j < i, 1 / ‖x i - x j‖ + ∑ i, 1 / ‖x i - x i‖) / 2 - ∑ i, Vn (x i) + rep -/ simp [VV]
 rw [a,a,← Equiv.sum_comp p (fun i => Vn (x i))]; congr 3
 --> ⊢ ∑ i, ∑ j, 1 / ‖(x ∘ ⇑p) i - (x ∘ ⇑p) j‖ = ∑ i, ∑ j, 1 / ‖x i - x j‖
 exact Fintype.sum_equiv p _ _ fun i => Fintype.sum_equiv p _ _ fun j => rfl
lemma HI.pm {f : Cf → ℝ} {v} (h : HI f v) (p : Equiv.Perm (Fin 16)) : HI (fun x : Cf => f (x ∘ p)) v := by
 have M := (volume_measurePreserving_piCongrLeft (fun _ : Fin 16 => Space) p).symm
 --> M : MeasurePreserving (⇑(MeasurableEquiv.piCongrLeft (fun x => Space) p).symm) volume volume
 exact ⟨M.integrable_comp_of_integrable h.1,(M.integral_comp' f).trans h.2⟩
lemma Tsym {f : Cf → ℝ} (h : ContDiff ℝ (⊤:ℕ∞) f) (p : Equiv.Perm (Fin 16)) (x : Cf) : TT f (x ∘ p)=TT (fun x => f (x ∘ p)) x := by
 refine Fintype.sum_equiv p _ _ fun i => sum_congr rfl fun k _ => ?_
 --> i : Fin 16;  k : Fin 3;  x✝ : k ∈ univ
 --> ⊢ (fderiv ℝ f (x ∘ ⇑p)) (eN i k) ^ 2 / 2 = (fderiv ℝ (fun x => f (x ∘ ⇑p)) x) (eN (p i) k) ^ 2 / 2
 have e : eN i k=eN (p i) k ∘ p := by funext j; /-> j : Fin 16  ⊢ eN i k j = (eN (p i) k ∘ ⇑p) j -/ simp [eN,Pi.single_apply]
 rw [e,(ld (f:=fun x : Cf => f (x ∘ p)) (h.comp (contDiff_pi.2 fun i => contDiff_apply ℝ Space (p i))) x (eN (p i) k)).unique (ld h (x ∘ p) (eN (p i) k ∘ p))]
def ch (n : ℕ) (s : ℝ) := Real.smoothTransition (n*s-1)
lemma chs (n) : ContDiff ℝ (⊤:ℕ∞) (ch n) := Real.smoothTransition.contDiff.comp (by fun_prop)
lemma chb (n s) : ‖ch n s‖≤1 := (Real.norm_of_nonneg (Real.smoothTransition.nonneg _)).trans_le (Real.smoothTransition.le_one _)
def th (n : ℕ) (t : ℝ) := ∫ s in 0..t,ch n s
lemma thd (n t) : HasDerivAt (th n) (ch n t) t := ((chs n).continuous.integral_hasStrictDerivAt 0 t).hasDerivAt
lemma ths (n) : ContDiff ℝ (⊤:ℕ∞) (th n) := contDiff_infty_iff_deriv.2 ⟨fun t => (thd n t).differentiableAt,by rw [funext fun t => (thd n t).deriv]; /-> ⊢ ContDiff ℝ (↑⊤) (ch n) -/ exact chs n⟩
lemma thb (n t) : th n t^2≤t^2 := sq_le_sq.2 (by simpa [th] using intervalIntegral.norm_integral_le_of_norm_le_const (a:=0) (b:=t) fun s _ => chb n s)
lemma thz (n : ℕ) (t : ℝ) (h : √t<1/(n+1)) : th n √t=0 := by
 rw [th,intervalIntegral.integral_of_le (Real.sqrt_nonneg _)]
 --> ⊢ ∫ (x : ℝ) in Set.Ioc 0 √t, ch n x ∂volume = 0
 refine setIntegral_eq_zero_of_forall_eq_zero fun s k => Real.smoothTransition.zero_of_nonpos ?_
 --> s : ℝ;  k : s ∈ Set.Ioc 0 √t  ⊢ ↑n * s - 1 ≤ 0
 have := (lt_div_iff₀ (by positivity)).1 (k.2.trans_lt h); /-> this : s * (↑n + 1) < 1 -/ linarith [k.1]
lemma thl (t : ℝ) : Tendsto (fun n => th n √t) atTop (𝓝 √t) := by
 have := intervalIntegral.tendsto_integral_filter_of_dominated_convergence (μ:=volume) (a:=0) (b:=√t) (l:=atTop) (F:=ch) (f:=fun _ => 1) (fun _ => 1) (.of_forall fun n => (chs n).continuous.aestronglyMeasurable) (.of_forall fun n => ae_of_all _ fun s _ => chb n s) (by simp) (ae_of_all _ fun s h => by
  --> s : ℝ;  h : s ∈ Set.uIoc 0 √t  ⊢ Tendsto (fun n => ch n s) atTop (𝓝 1)
  rw [Set.uIoc_of_le (Real.sqrt_nonneg _)] at h
  --> h : s ∈ Set.Ioc 0 √t
  refine tendsto_const_nhds.congr' ?_
  --> ⊢ (fun x => 1) =ᶠ[atTop] fun n => ch n s
  filter_upwards [(tendsto_natCast_atTop_atTop.atTop_mul_const h.1).eventually_ge_atTop 2] with n k
  --> n : ℕ;  k : 2 ≤ ↑n * s  ⊢ 1 = ch n s
  exact (Real.smoothTransition.one_of_one_le (by linarith)).symm)
 --> this : Tendsto (fun n => ∫ (x : ℝ) in 0..√t, ch n x) atTop (𝓝 (∫ (x : ℝ) in 0..√t, 1))
 simpa [th] using this
def Dec {E} [Norm E] (f : E → ℝ) := ∃ C,∀ x,‖x‖*f x≤C
lemma cutoff {S T : Cf → ℝ} {t v b : ℝ} (s : ContDiff ℝ (⊤:ℕ∞) S) (p : ∀ x,0≤S x) (q : ∀ x,0≤T x) (d : Dec S) (ht : HI T t) (hv : HI (fun x => (VV x-b)*S x) v) (l : t+v<0) (k : ∀ x,TT S x≤4*S x*T x) : ∃ (g : ℝ → ℝ) (e : ℝ),Ts (fun x => g (S x)) ∧ e<0 ∧ HI (fun x => TT (fun x => g (S x)) x+(VV x-b)*g (S x)^2) e := by
 let f := fun n x => th n √(S x)
 have z (n x) (h : S x=0) : f n =ᶠ[𝓝 x] fun _ => 0 :=
  ((s.continuous.sqrt.tendsto x).eventually_lt_const (by rw [h,Real.sqrt_zero]; positivity)).mono fun y => thz n _
 --> z : ∀ (n : ℕ) (x : Cf), S x = 0 → f n =ᶠ[𝓝 x] fun x => 0
 have ts (n) : Ts (f n) := by
  refine ⟨contDiff_iff_contDiffAt.2 fun x => ?_,?_⟩
  --> x : Cf  ⊢ ContDiffAt ℝ (↑⊤) (f n) x
  · by_cases h : S x=0
    --> h : S x = 0
    · exact contDiffAt_const.congr_of_eventuallyEq (z n x h)
    --> h : ¬S x = 0
    · exact (ths n).contDiffAt.comp x (s.contDiffAt.sqrt h)
  --> ⊢ HasCompactSupport (f n)
  · obtain ⟨C,d⟩ := d
    --> C : ℝ;  d : ∀ (x : Cf), ‖x‖ * S x ≤ C
    refine .intro (isCompact_closedBall 0 (C/(1/(n+1))^2)) fun x h => thz _ _ ?_
    --> x : Cf;  h : x ∉ Metric.closedBall 0 (C / (1 / (↑n + 1)) ^ 2)  ⊢ √(S x) < 1 / (↑n + 1)
    rw [Real.sqrt_lt' (by positivity)]
    --> ⊢ S x < (1 / (↑n + 1)) ^ 2
    rw [mem_closedBall_zero_iff,le_div_iff₀ (by positivity)] at h
    --> h : ¬‖x‖ * (1 / (↑n + 1)) ^ 2 ≤ C
    contrapose! h; grw [h]; /-> h : (1 / (↑n + 1)) ^ 2 ≤ S x  ⊢ ‖x‖ * S x ≤ C -/ exact d x
 have kb (n x) : TT (f n) x≤T x := by
  by_cases h : S x=0
  --> h : S x = 0
  · simpa [TT,(z n x h).fderiv_eq] using q x
  --> h : ¬S x = 0
  have P := (p x).lt_of_ne' h
  --> P : 0 < S x
  have D : HasFDerivAt (f n) _ x := (thd n _).comp_hasFDerivAt x ((s.differentiable (by simp) x).hasFDerivAt.sqrt h)
  --> D : HasFDerivAt (f n) (ch n √(S x) • (1 / (2 * √(S x))) • fderiv ℝ S x) x
  have : TT (f n) x=ch n √(S x)^2/(4*S x)*TT S x := by
   simp only [TT,mul_sum,D.fderiv]
   --> ⊢ ∑ x_1, ∑ x_2, (ch n √(S x) • (1 / (2 * √(S x))) • fderiv ℝ S x) (eN x_1 x_2) ^ 2 / 2 = ∑ x_1, ∑ i, ch n √(S x) ^ 2 / (4 * S x) * ((fderiv ℝ S x) (eN x_1 i) ^ 2 / 2)
   refine sum_congr rfl fun _ _ => sum_congr rfl fun _ _ => ?_
   --> x✝³ : Fin 16;  x✝² : x✝³ ∈ univ;  x✝¹ : Fin 3;  x✝ : x✝¹ ∈ univ
   --> ⊢ … (eN x✝³ x✝¹) ^ 2 / 2 = ch n √(S x) ^ 2 / (4 * S x) * ((fderiv ℝ S x) (eN x✝³ x✝¹) ^ 2 / 2)
   simp [mul_pow,p x]; /-> ⊢ ch n √(S x) ^ 2 * ((S x)⁻¹ * (2 ^ 2)⁻¹ * (fderiv ℝ S x) (eN x✝³ x✝¹) ^ 2) / 2 = … -/ ring
  have Q := q x
  --> Q : 0 ≤ T x
  grw [this,k x,(sq_le_one_iff_abs_le_one _).2 (chb n _)]
  --> ⊢ 1 / (4 * S x) * (4 * S x * T x) ≤ T x
  apply le_of_eq; /-> ⊢ 1 / (4 * S x) * (4 * S x * T x) = T x -/ field_simp
 have iv (n) : Integrable fun x => (VV x-b)*f n x^2 := by simp only [sub_mul]; /-> ⊢ Integrable (fun x => VV x * f n x ^ 2 - b * f n x ^ 2) volume -/ exact (ts n).v.sub ((ts n).n.const_mul b)
 have L := tendsto_integral_of_dominated_convergence (f:=fun x => (VV x-b)*S x) _ (fun n => (iv n).1) hv.1.norm (fun n => ae_of_all _ fun x => by
  --> n : ℕ;  x : Cf  ⊢ ‖(VV x - b) * f n x ^ 2‖ ≤ ‖(VV x - b) * S x‖
  rw [norm_mul,norm_mul,Real.norm_of_nonneg (p x),Real.norm_of_nonneg (sq_nonneg _)]
  --> ⊢ ‖VV x - b‖ * f n x ^ 2 ≤ ‖VV x - b‖ * S x
  gcongr; exact (thb _ _).trans_eq (Real.sq_sqrt (p x))) (ae_of_all _ fun x => by simpa only [Real.sq_sqrt (p x)] using ((thl (S x)).pow 2).const_mul (VV x-b))
 --> L : Tendsto (fun n => ∫ (a : Cf), (VV a - b) * f n a ^ 2) atTop (𝓝 (∫ (a : Cf), (VV a - b) * S a))
 rw [hv.2] at L
 --> L : Tendsto (fun n => ∫ (a : Cf), (VV a - b) * f n a ^ 2) atTop (𝓝 v)
 obtain ⟨n,h⟩ := (L.eventually_lt_const (show v< -t by linarith)).exists
 --> n : ℕ;  h : ∫ (a : Cf), (VV a - b) * f n a ^ 2 < -t
 exact ⟨fun s => th n √s,_,ts n,by linarith [(hi (ts n).t).le ht (ae_of_all _ (kb n))],(hi (ts n).t).add (hi (iv n))⟩
lemma normal {f b e} (h : Ts f) (a : particles.Allowed f) (l : e<0) (k : HI (fun x => TT f x+(VV x-b)*f x^2) e) : ∃ g,particles.IsState g ∧ particles.energy g<b := by
 have p : 0<∫ x,f x^2 := by
  obtain ⟨x,n⟩ : ∃ x,f x≠0 := by
   by_contra! z
   --> z : ∀ (x : Cf), f x = 0  ⊢ False
   have := k.2; rw [funext z] at this; simp [TT] at this; /-> this : 0 = e -/ linarith
  exact Continuous.integral_pos_of_hasCompactSupport_nonneg_nonzero (x:=x) (h.s.continuous.pow 2) (csq h.k) (fun _ => sq_nonneg _) (pow_ne_zero 2 n)
 obtain ⟨c,P,E⟩ : ∃ c:ℝ,0<c ∧ c^2*∫ x,f x^2=1 := ⟨(√(∫ x,f x^2))⁻¹,by positivity,by simp [p.le,p.ne']⟩
 refine ⟨fun x => c*f x,⟨contDiff_const.mul h.s,h.k.mul_left,?_,by simpa only [mul_pow,integral_const_mul]⟩,?_⟩
 --> ⊢ particles.Allowed fun x => c * f x
 · rw [alw] at a ⊢; intro i j n x; /-> a : ∀ (i j : Fin 16), i ≠ j → ∀ (x : Cf), f (x ∘ ⇑(Equiv.swap i j)) = f x;  i j : Fin 16;  n : i ≠ j;  x : Cf  ⊢ c * f (x ∘ ⇑(Equiv.swap i j)) = c * f x -/ rw [a i j n]
 --> ⊢ (particles.energy fun x => c * f x) < b
 have t (x) : TT (fun x => c*f x) x=c^2*TT f x := by
  simp [TT,fderiv_const_mul (h.s.differentiable (by simp) x),mul_sum,mul_pow,mul_div_assoc]
 rw [ene,(((k.add ((hi h.n).mul b)).mul (c^2)).cg (fun x => by rw [t]; ring) rfl).2,mul_add,mul_left_comm,E]
 --> ⊢ c ^ 2 * e + b * 1 < b
 nlinarith [pow_pos P 2]
lemma symmz {f : Cf → ℝ} {t v b} (s : ContDiff ℝ (⊤:ℕ∞) f) (d : Dec fun x => f x^2) (n : HI (fun x => f x^2) 1) (ht : HI (TT f) t) (hv : HI (fun x => VV x*f x^2) v) (l : t+v<b) : ∃ g,particles.IsState g ∧ particles.energy g<b := by
 obtain ⟨U,hU⟩ : ∃ U : Finset (Equiv.Perm (Fin 16)),∀ p,p ∈ U := ⟨univ,mem_univ⟩
 have sp (p : Equiv.Perm (Fin 16)) : ContDiff ℝ (⊤:ℕ∞) fun x : Cf => f (x ∘ p) := s.comp (contDiff_pi.2 fun i => contDiff_apply ℝ Space (p i))
 let S := fun x : Cf => ∑ p ∈ U,f (x ∘ p)^2
 have ss : ContDiff ℝ (⊤:ℕ∞) S := ContDiff.sum fun p _ => (sp p).pow 2
 obtain ⟨g,e,A,B,C⟩ := cutoff (b:=b) ss (fun x => by positivity) (fun x => by unfold TT; positivity) (by
   --> ⊢ Dec S
   obtain ⟨C,d⟩ := d
   --> C : ℝ;  d : ∀ (x : Cf), ‖x‖ * (fun x => f x ^ 2) x ≤ C
   refine ⟨∑ p ∈ U,C,fun x => ?_⟩
   --> x : Cf  ⊢ ‖x‖ * S x ≤ ∑ p ∈ U, C
   simp only [S,mul_sum]
   --> ⊢ ∑ i ∈ U, ‖x‖ * f (x ∘ ⇑i) ^ 2 ≤ ∑ p ∈ U, C
   refine sum_le_sum fun p _ => le_trans (mul_le_mul_of_nonneg_right ?_ (sq_nonneg _)) (d (x ∘ p))
   --> p : Equiv.Perm (Fin 16);  x✝ : p ∈ U  ⊢ ‖x‖ ≤ ‖x ∘ ⇑p‖
   exact (pi_norm_le_iff_of_nonneg (norm_nonneg _)).2 fun i => by simpa using norm_le_pi_norm (x ∘ p) (p.symm i))
  (HI.sum U fun p _ => ht.pm p) ((HI.sum U fun p _ => (hv.sub (n.mul b)).pm p).cg (fun x => by simp only [S,mul_sum,Vsym,sub_mul]) rfl)
  (by rw [← sum_add_distrib]; exact sum_neg (fun _ _ => by linarith) ⟨1,hU 1⟩) (fun x => by
   --> x : Cf  ⊢ TT S x ≤ 4 * S x * ∑ i ∈ U, TT f (x ∘ ⇑i)
   simp only [Tsym s]; unfold TT
   --> ⊢ ∑ i, ∑ k, (fderiv ℝ S x) (eN i k) ^ 2 / 2 ≤ 4 * S x * ∑ x_1 ∈ U, ∑ i, ∑ k, (fderiv ℝ (fun x => f (x ∘ ⇑x_1)) x) (eN i k) ^ 2 / 2
   rw [sum_comm (s:=U),mul_sum]; refine sum_le_sum fun i _ => ?_
   --> i : Fin 16;  x✝ : i ∈ univ  ⊢ … ≤ 4 * S x * ∑ x_1 ∈ U, …
   rw [sum_comm (s:=U),mul_sum]; refine sum_le_sum fun k _ => ?_
   --> k : Fin 3;  x✝ : k ∈ univ
   --> ⊢ (fderiv ℝ S x) (eN i k) ^ 2 / 2 ≤ 4 * S x * ∑ x_1 ∈ U, (fderiv ℝ (fun x => f (x ∘ ⇑x_1)) x) (eN i k) ^ 2 / 2
   rw [(ld ss x (eN i k)).unique (HasDerivAt.fun_sum (u:=U) fun p _ => (ld (sp p) x (eN i k)).fun_pow 2)]
   --> ⊢ (∑ i_1 ∈ U, ↑2 * f ((x + 0 • eN i k) ∘ ⇑i_1) ^ (2 - 1) * (fderiv ℝ (fun x => f (x ∘ ⇑i_1)) x) (eN i k)) ^ 2 / 2 ≤ …
   have := sum_mul_sq_le_sq_mul_sq U (fun p => f (x ∘ p)) (fun p => fderiv ℝ (fun x : Cf => f (x ∘ p)) x (eN i k))
   --> this : (∑ i_1 ∈ U, f (x ∘ ⇑i_1) * (fderiv ℝ (fun x => f (x ∘ ⇑i_1)) x) (eN i k)) ^ 2 ≤ (∑ i ∈ U, f (x ∘ ⇑i) ^ 2) * ∑ i_1 ∈ U, (fderiv ℝ (fun x => f (x ∘ ⇑i_1)) x) (eN i k) ^ 2
   simp only [S,zero_smul,add_zero,Nat.reduceSub,pow_one,mul_assoc,← mul_sum,← sum_div,Nat.cast_ofNat]
   --> ⊢ (2 * ∑ i_1 ∈ U, f (x ∘ ⇑i_1) * …) ^ 2 / 2 ≤ 4 * ((∑ p ∈ U, f (x ∘ ⇑p) ^ 2) * ((∑ i_1 ∈ U, (fderiv ℝ (fun x => f (x ∘ ⇑i_1)) x) (eN i k) ^ 2) / 2))
   linarith)
 --> g : ℝ → ℝ;  e : ℝ;  A : Ts fun x => g (S x);  B : e < 0
 --> C : HI (fun x => TT (fun x => g (S x)) x + (VV x - b) * g (S x) ^ 2) e
 refine normal A ((alw _).2 fun i j _ x => congrArg g ?_) B C
 --> i j : Fin 16;  x✝ : i ≠ j;  x : Cf  ⊢ S (x ∘ ⇑(Equiv.swap i j)) = S x
 exact sum_equiv (Equiv.mulLeft (Equiv.swap i j)) (by simp [hU]) fun _ _ => rfl
def orb (i : ℕ) (x : Space) := ∑ a ∈ range nb,oc i a*G (bt a) (x-vec (bR a))
def dorb (i : ℕ) (k : Fin 3) (x : Space) := ∑ a ∈ range nb,oc i a*(-2/bt a*((x-vec (bR a)) k*G (bt a) (x-vec (bR a))))
@[fun_prop] lemma orbs (i) : ContDiff ℝ (⊤:ℕ∞) (orb i) := by unfold orb; /-> ⊢ ContDiff ℝ ↑⊤ fun x => ∑ a ∈ range nb, oc i a * G (bt a) (x - vec (bR a)) -/ fun_prop
lemma ovE (a b) : ov a b=G (bt a+bt b) (vec (bR a)-vec (bR b)) := by rw [ov,bq,vds]; /-> ⊢ GG (bt a + bt b) (‖vec (bR a) - vec (bR b)‖ ^ 2) = G (bt a + bt b) (vec (bR a) - vec (bR b)) -/ rfl
lemma UP {B} (h : ∀ a<nb,0<bt a) (hn : ∀ i<16,0<nrm i) (l : Numerics.upper<B) : ∃ g,particles.IsState g ∧ particles.energy g<B := by
 replace h := fun a m => h a (mem_range.1 m)
 --> h : ∀ a ∈ range nb, 0 < bt a
 have pp (a m b n) : 0<pt a b := div_pos (mul_pos (h a m) (h b n)) (add_pos (h a m) (h b n))
 have E (i x) : orb i x^2=∑ a ∈ range nb,∑ b ∈ range nb,den i a b*G (pt a b) (x-vec (pR a b)) := by
  rw [sq,orb,sum_mul_sum]; refine sum_congr rfl fun a m => sum_congr rfl fun b n => ?_
  --> a : ℕ;  m : a ∈ range nb;  b : ℕ;  n : b ∈ range nb
  --> ⊢ oc i a * G (bt a) (x - vec (bR a)) * (oc i b * G (bt b) (x - vec (bR b))) = …
  rw [mul_mul_mul_comm,Gm (h a m) (h b n),← mul_assoc,← ovE]; /-> ⊢ oc i a * oc i b * ov a b * G (bt a * bt b / (bt a + bt b)) (x - mid (bt a) (bt b) (vec (bR a)) (vec (bR b))) = … -/ rfl
 have N (i : Fin 16) : HI (fun x => orb i x^2) 1 := by
  refine (HI.sum _ fun a m => HI.sum _ fun b n => ((G1 (pp a m b n)).sh _).mul _).cg (fun x => (E i x).symm) ?_
  --> ⊢ ∑ i_1 ∈ range nb, ∑ i_2 ∈ range nb, den (↑i) i_1 i_2 * 1 = 1
  simp only [mul_one,den,oc,div_mul_div_comm,Real.mul_self_sqrt (hn i i.2).le]
  --> ⊢ ∑ x ∈ range nb, ∑ x_1 ∈ range nb, bc (↑i) x * bc (↑i) x_1 / nrm ↑i * ov x x_1 = 1
  simp only [div_mul_eq_mul_div,← sum_div]; /-> ⊢ (∑ i_1 ∈ range nb, ∑ i_2 ∈ range nb, bc (↑i) i_1 * bc (↑i) i_2 * ov i_1 i_2) / nrm ↑i = 1 -/ exact div_self (hn i i.2).ne'
 have P (i t) (p : 0≤t) (R) : HI (fun x => orb i x^2*K t (x-R)) (∑ a ∈ range nb,∑ b ∈ range nb,den i a b*K (pt a b+t) (vec (pR a b)-R)) := by
  simp only [E,sum_mul,mul_assoc]
  --> ⊢ HI (fun x => ∑ x_1 ∈ range nb, ∑ x_2 ∈ range nb, den i x_1 x_2 * (G (pt x_1 x_2) (x - vec (pR x_1 x_2)) * K t (x - R))) …
  exact HI.sum _ fun a m => HI.sum _ fun b n => (GK (pp a m b n) p _ _).mul _
 have A (i c) : HI (fun x => orb i x^2*(1/‖x-vec (nR c)‖)) (att i c) := (P i 0 le_rfl (vec (nR c))).cg (by simp only [K0,implies_true]) (sum_congr rfl fun a m => sum_congr rfl fun b n => by rw [add_zero,KE (pp a m b n),vds])
 let Q := range nb ×ˢ range nb
 have qp (a) (m : a ∈ Q) := pp _ (mem_product.1 m).1 _ (mem_product.1 m).2
 --> qp : ∀ a ∈ Q, 0 < pt a.1 a.2
 let W := fun i j => ∑ a ∈ Q,∑ c ∈ Q,den i a.1 a.2*den j c.1 c.2*KK (pt a.1 a.2+pt c.1 c.2) (‖vec (pR a.1 a.2)-vec (pR c.1 c.2)‖^2)
 have R (i j : Fin 16) (n : j≠i) := two N (fun i => (orbs i).continuous.pow 2) (fun _ _ => sq_nonneg _) n (v:=W i j) (P j 0 le_rfl) (by
  --> i j : Fin 16;  n : j ≠ i
  --> ⊢ HI (fun x => orb (↑i) x ^ 2 * ∑ a ∈ range nb, ∑ b ∈ range nb, den (↑j) a b * K (pt a b + 0) (vec (pR a b) - x)) (W ↑i ↑j)
  refine (HI.sum Q fun c m => (P i _ (qp c m).le (vec (pR c.1 c.2))).mul (den j c.1 c.2)).cg (fun x => ?_) ?_
  --> x : Space
  --> ⊢ ∑ i_1 ∈ Q, den (↑j) i_1.1 i_1.2 * (orb (↑i) x ^ 2 * K (pt i_1.1 i_1.2) (x - vec (pR i_1.1 i_1.2))) = …
  · rw [← sum_product',mul_sum]; /-> ⊢ … = ∑ i_1 ∈ range nb ×ˢ range nb, orb (↑i) x ^ 2 * (den (↑j) i_1.1 i_1.2 * K (pt i_1.1 i_1.2 + 0) (vec (pR i_1.1 i_1.2) - x)) -/ exact sum_congr rfl fun c _ => by rw [add_zero,Ks]; /-> c : ℕ × ℕ;  x✝ : c ∈ range nb ×ˢ range nb  ⊢ den (↑j) c.1 c.2 * (orb (↑i) x ^ 2 * K (pt c.1 c.2) (vec (pR c.1 c.2) - x)) = orb (↑i) x ^ 2 * (den (↑j) c.1 c.2 * K (pt c.1 c.2) (vec (pR c.1 c.2) - x)) -/ ring
  --> ⊢ ∑ i_1 ∈ Q, den (↑j) i_1.1 i_1.2 * ∑ a ∈ range nb, ∑ b ∈ range nb, den (↑i) a b * K (pt a b + pt i_1.1 i_1.2) (vec (pR a b) - vec (pR i_1.1 i_1.2)) = W ↑i ↑j
  · simp only [W]; rw [sum_comm]; refine sum_congr rfl fun c m => ?_
    --> c : ℕ × ℕ;  m : c ∈ Q
    --> ⊢ den (↑j) c.1 c.2 * ∑ a ∈ range nb, ∑ b ∈ range nb, den (↑i) a b * K (pt a b + pt c.1 c.2) (vec (pR a b) - vec (pR c.1 c.2)) = ∑ x ∈ Q, den (↑i) x.1 x.2 * den (↑j) c.1 c.2 * KK (pt x.1 x.2 + pt c.1 c.2) (‖vec (pR x.1 x.2) - vec (pR c.1 c.2)‖ ^ 2)
    rw [← sum_product',mul_sum]; /-> ⊢ ∑ i_1 ∈ range nb ×ˢ range nb, den (↑j) c.1 c.2 * (den (↑i) i_1.1 i_1.2 * K (pt i_1.1 i_1.2 + pt c.1 c.2) (vec (pR i_1.1 i_1.2) - vec (pR c.1 c.2))) = … -/ exact sum_congr rfl fun a n => by rw [KE (add_pos (qp a n) (qp c m))]; /-> a : ℕ × ℕ;  n : a ∈ Q  ⊢ den (↑j) c.1 c.2 * (den (↑i) a.1 a.2 * KK (pt a.1 a.2 + pt c.1 c.2) (‖vec (pR a.1 a.2) - vec (pR c.1 c.2)‖ ^ 2)) = den (↑i) a.1 a.2 * den (↑j) c.1 c.2 * KK (pt a.1 a.2 + pt c.1 c.2) (‖vec (pR a.1 a.2) - vec (pR c.1 c.2)‖ ^ 2) -/ ring)
 --> R : ∀ (i j : Fin 16), j ≠ i → HI (fun x => (∏ l, orb (↑l) (x l) ^ 2) * (1 / ‖x i - x j‖)) (W ↑i ↑j)
 have WS : ∑ i : Fin 16,∑ j ∈ Iio i,W i j=∑ a ∈ range nb,∑ b ∈ range nb,eriRow a b := by
  have this (i : Fin 16) : ∑ j ∈ Iio i,W i j=∑ j ∈ range i,W i j := by
   rw [← Nat.Iio_eq_range,← Fin.map_valEmbedding_Iio,sum_map]; /-> ⊢ ∑ j < i, W ↑i ↑j = ∑ x < i, W (↑i) (Fin.valEmbedding x) -/ rfl
  simp only [this]
  --> ⊢ ∑ x, ∑ j ∈ range ↑x, W (↑x) j = ∑ a ∈ range nb, ∑ b ∈ range nb, eriRow a b
  rw [← Finset.sum_range fun i => ∑ j ∈ range i,W i j,← sum_product' (f:=eriRow)]
  --> ⊢ ∑ i ∈ range 16, ∑ j ∈ range i, W i j = ∑ x ∈ range nb ×ˢ range nb, eriRow x.1 x.2
  simp only [W,sum_comm (s:=range _) (t:=Q),← sum_mul]
  --> ⊢ ∑ x ∈ Q, ∑ x_1 ∈ Q, (∑ i ∈ range 16, ∑ i_1 ∈ range i, den i x.1 x.2 * den i_1 x_1.1 x_1.2) * KK (pt x.1 x.2 + pt x_1.1 x_1.2) (‖vec (pR x.1 x.2) - vec (pR x_1.1 x_1.2)‖ ^ 2) = …
  exact sum_congr rfl fun a _ => by simp only [eriRow,vds,Q,sum_product]
 have T (i) : HI (fun x => ∑ k,dorb i k x^2) (kin i) := by
  refine (HI.sum _ fun a m => HI.sum _ fun b n => (Gkin (h a m) (h b n) (vec (bR a)) (vec (bR b))).mul (oc i a*oc i b)).cg (fun x => ?_) (by simp only [kin,den,ovE,bq,vds,mul_assoc])
  --> x : Space
  --> ⊢ ∑ i_1 ∈ range nb, ∑ i_2 ∈ range nb, oc i i_1 * oc i i_2 * ∑ l, -2 / bt i_1 * ((x - vec (bR i_1)).ofLp l * G (bt i_1) (x - vec (bR i_1))) * (-2 / bt i_2 * ((x - vec (bR i_2)).ofLp l * G (bt i_2) (x - vec (bR i_2)))) = ∑ k, dorb i k x ^ 2
  simp only [dorb,sq,sum_mul_sum]; simp only [mul_sum,sum_comm (s:=(univ : Finset (Fin 3)))]
  exact sum_congr rfl fun _ _ => sum_congr rfl fun _ _ => sum_congr rfl fun _ _ => by ring
 let f := fun x : Cf => ∏ i : Fin 16,orb i (x i)
 have s : ContDiff ℝ (⊤:ℕ∞) f := contDiff_prod fun i _ => by fun_prop
 have D (x i k) : fderiv ℝ f x (eN i k)=(∏ j ∈ univ.erase i,orb j (x j))*dorb i k (x i) := by
  refine (ld s x _).unique (((HasDerivAt.fun_sum (u:=range nb) fun a _ => (dG (bt a) (x i-vec (bR a)) k).const_mul (oc i a)).const_mul _).congr_of_eventuallyEq (.of_forall fun t => ?_))
  --> t : ℝ
  --> ⊢ (fun t => f (x + t • eN i k)) t = (fun y => … * ∑ i_1 ∈ range nb, oc (↑i) i_1 * G (bt i_1) (x i - vec (bR i_1) + y • e3 k)) t
  simp only [f]; rw [← prod_erase_mul _ _ (mem_univ i)]
  --> ⊢ (∏ x_1 ∈ univ.erase i, orb (↑x_1) ((x + t • eN i k) x_1)) * orb (↑i) ((x + t • eN i k) i) = … * ∑ i_1 ∈ range nb, oc (↑i) i_1 * G (bt i_1) (x i - vec (bR i_1) + t • e3 k)
  exact congrArg₂ _ (prod_congr rfl fun j m => by simp [eN,ne_of_mem_erase m]) (by simp [orb,eN,add_sub_right_comm])
 refine symmz s ?_ ((HI.pi N).cg (fun x => prod_pow _ _ _) (by simp)) ((HI.sum univ fun i _ => (one' N i (T i)).mul (1/2)).cg (fun x => ?_) rfl)
  (((HI.sum univ fun i _ => (HI.sum (Iio i) fun j m => R i j (mem_Iio.1 m).ne).sub (HI.sum (range 7) fun c _ => (one N i (A i c)).mul (nZ c))).add ((HI.pi N).mul rep)).cg (fun x => ?_) rfl) ?_
 --> ⊢ Dec fun x => f x ^ 2
 · have g (t R) (p : 0<t) : ∃ C,∀ x : Space,(1+‖x‖)*G t (x-R)≤C := by
    obtain ⟨C,c,k⟩ := Gb p
    --> C : ℝ;  c : 0 ≤ C;  k : ∀ (x : Space), (1 + ‖x‖ ^ 2) * G t x ≤ C * G (2 * t) x
    refine ⟨(2+‖R‖)*(C*(1/√(π*(2*t))^3)),fun x => ?_⟩
    --> x : Space  ⊢ (1 + ‖x‖) * G t (x - R) ≤ (2 + ‖R‖) * (C * (1 / √(π * (2 * t)) ^ 3))
    have a : 1+‖x‖≤(2+‖R‖)*(1+‖x-R‖^2) := by nlinarith [norm_sub_norm_le x R,sq_nonneg (‖x-R‖-1),mul_nonneg (norm_nonneg R) (sq_nonneg ‖x-R‖)]
    have := Gp p (x-R)
    --> this : 0 < G t (x - R)
    grw [a,mul_assoc,k]; unfold G GG; gcongr
    --> ⊢ rexp (-‖x - R‖ ^ 2 / (2 * t)) ≤ 1
    rw [Real.exp_le_one_iff,neg_div,neg_nonpos]; /-> ⊢ 0 ≤ ‖x - R‖ ^ 2 / (2 * t) -/ positivity
   choose! C g using g
   --> C : ℝ → Space → ℝ;  g : ∀ (t : ℝ) (R : Space), 0 < t → ∀ (x : Space), (1 + ‖x‖) * G t (x - R) ≤ C t R
   refine ⟨∏ i : Fin 16,∑ a ∈ range nb,∑ b ∈ range nb,|den i a b| * C (pt a b) (vec (pR a b)),fun x => ?_⟩
   --> x : Cf
   --> ⊢ ‖x‖ * (fun x => f x ^ 2) x ≤ ∏ i, ∑ a ∈ range nb, ∑ b ∈ range nb, |den (↑i) a b| * C (pt a b) (vec (pR a b))
   have : ‖x‖≤∏ i,(1+‖x i‖) := (pi_norm_le_iff_of_nonneg (by positivity)).2 fun i => by
    --> i : Fin 16  ⊢ ‖x i‖ ≤ ∏ i, (1 + ‖x i‖)
    rw [← prod_erase_mul _ _ (mem_univ i)]
    --> ⊢ ‖x i‖ ≤ (∏ x_1 ∈ univ.erase i, (1 + ‖x x_1‖)) * (1 + ‖x i‖)
    have : 1≤∏ j ∈ univ.erase i,(1+‖x j‖) := Finset.one_le_prod (by simp)
    nlinarith [norm_nonneg (x i)]
   simp only [f]; grw [this]; rw [← prod_pow,← prod_mul_distrib]
   --> ⊢ ∏ x_1, (1 + ‖x x_1‖) * orb (↑x_1) (x x_1) ^ 2 ≤ …
   refine prod_le_prod (fun _ _ => by positivity) fun i _ => ?_
   --> i : Fin 16;  x✝ : i ∈ univ
   --> ⊢ (1 + ‖x i‖) * orb (↑i) (x i) ^ 2 ≤ ∑ a ∈ range nb, ∑ b ∈ range nb, |den (↑i) a b| * C (pt a b) (vec (pR a b))
   simp only [E,mul_sum]; refine sum_le_sum fun a m => sum_le_sum fun b n => ?_
   --> a : ℕ;  m : a ∈ range nb;  b : ℕ;  n : b ∈ range nb
   --> ⊢ (1 + ‖x i‖) * (den (↑i) a b * G (pt a b) (x i - vec (pR a b))) ≤ |den (↑i) a b| * C (pt a b) (vec (pR a b))
   rw [mul_left_comm]; /-> ⊢ den (↑i) a b * ((1 + ‖x i‖) * G (pt a b) (x i - vec (pR a b))) ≤ |den (↑i) a b| * C (pt a b) (vec (pR a b)) -/ exact mul_le_mul (le_abs_self _) (g _ _ (pp a m b n) _) (mul_nonneg (by positivity) (Gp (pp a m b n) _).le) (abs_nonneg _)
 --> x : Fin 16 → Space
 --> ⊢ ∑ i, 1 / 2 * ((∏ l ∈ univ.erase i, orb (↑l) (x l) ^ 2) * ∑ k, dorb (↑i) k (x i) ^ 2) = TT f x
 · simp only [TT,D,mul_sum,prod_pow]; /-> ⊢ ∑ x_1, ∑ i, 1 / 2 * ((∏ x_2 ∈ univ.erase x_1, orb (↑x_2) (x x_2)) ^ 2 * dorb (↑x_1) i (x x_1) ^ 2) = ∑ x_1, ∑ x_2, ((∏ x_3 ∈ univ.erase x_1, orb (↑x_3) (x x_3)) * dorb (↑x_1) x_2 (x x_1)) ^ 2 / 2 -/ exact sum_congr rfl fun _ _ => sum_congr rfl fun _ _ => by ring
 --> x : Cf
 --> ⊢ ∑ i, (∑ i_1 < i, (∏ l, orb (↑l) (x l) ^ 2) * (1 / ‖x i - x i_1‖) - ∑ i_1 ∈ range 7, nZ i_1 * ((∏ l, orb (↑l) (x l) ^ 2) * (1 / ‖x i - vec (nR i_1)‖))) + rep * ∏ i, orb (↑i) (x i) ^ 2 = VV x * f x ^ 2
 · simp only [VV,Vn,f,prod_pow,mul_left_comm (nZ _),← mul_sum,← mul_sub]; /-> ⊢ (∏ x_1, orb (↑x_1) (x x_1)) ^ 2 * ∑ i, (∑ i_1 < i, 1 / ‖x i - x i_1‖ - ∑ i_1 ∈ range 7, nZ i_1 * (1 / ‖x i - vec (nR i_1)‖)) + rep * (∏ x_1, orb (↑x_1) (x x_1)) ^ 2 = (∑ i, (∑ j < i, 1 / ‖x i - x j‖ - ∑ a ∈ range 7, nZ a * (1 / ‖x i - vec (nR a)‖)) + rep) * (∏ x_1, orb (↑x_1) (x x_1)) ^ 2 -/ ring
 --> ⊢ ∑ i, 1 / 2 * kin ↑i + (∑ i, (∑ i_1 < i, W ↑i ↑i_1 - ∑ i_1 ∈ range 7, nZ i_1 * att (↑i) i_1) + rep * ∏ i, 1) < B
 · simp only [sum_sub_distrib,WS,← mul_sum,prod_const_one]
   --> ⊢ 1 / 2 * ∑ i, kin ↑i + (∑ a ∈ range nb, ∑ b ∈ range nb, eriRow a b - ∑ x, ∑ i ∈ range 7, nZ i * att (↑x) i + rep * 1) < B
   rw [Numerics.upper,Finset.sum_range (n:=16),sum_sub_distrib,← sum_div] at l; /-> l : (∑ i, kin ↑i) / 2 - ∑ x, ∑ c ∈ range 7, nZ c * att (↑x) c + ∑ a ∈ range nb, ∑ b ∈ range nb, eriRow a b + rep < B -/ linarith
def ww (t : ℝ) (p : Space) := √(‖p‖^2+t)
lemma wn (t p) : 0≤ww t p := Real.sqrt_nonneg _
lemma w2 {t} (h : 0≤t) (p) : ww t p^2=‖p‖^2+t := Real.sq_sqrt (by positivity)
lemma wge {t} (h : 0≤t) (p) : ‖p‖≤ww t p := Real.le_sqrt_of_sq_le (by linarith)
def fv (t : ℝ) (p : Space) := (ww t p)⁻¹•p
lemma fv1 {t} (h : 0≤t) (p) : ‖fv t p‖≤1 := by
 rw [fv,norm_smul,norm_inv,Real.norm_of_nonneg (wn _ _)]; /-> ⊢ (ww t p)⁻¹ * ‖p‖ ≤ 1 -/ exact inv_mul_le_one_of_le₀ (wge h p) (wn _ _)
lemma wlip {t} (h : 0≤t) (p d) : |ww t (p+d)-ww t p|≤‖d‖ := by
 have a (p d) : ww t (p+d)≤ww t p+‖d‖ := Real.sqrt_le_iff.2 ⟨add_nonneg (wn _ _) (norm_nonneg _),by nlinarith [w2 h p,norm_add_sq_real p d,real_inner_le_norm p d,mul_le_mul_of_nonneg_right (wge h p) (norm_nonneg d)]⟩
 have b := a (p+d) (-d); simp at b
 --> b : ww t p ≤ ww t (p + d) + ‖d‖
 exact abs_le.2 ⟨by linarith,by linarith [a p d]⟩
lemma scal {w m h : ℝ} (A B : ℝ) (p : 0<1-h) (h0 : 0≤h) (l : 1-h≤w) (a : m≤w-1) (b : w^2-1-2*m≤h^2) : A+B-serr A B h-(A+3*B)*m≤A/w+B/w^3 := by
 have W : 0<w := by linarith
 have q : (w-1)^2≤h^2 := by linarith
 have e : 1/w-1+(w-1)=(w-1)^2/w := by field_simp; /-> ⊢ 1 - w + w * (w - 1) = (w - 1) ^ 2 -/ ring
 have f : 1/w^3-1+3*(w-1)=(w-1)^2*(3/w+2/w^2+1/w^3) := by field_simp; /-> ⊢ 1 - w ^ 3 + w ^ 3 * 3 * (w - 1) = (w - 1) ^ 2 * (w * (w * 3 + 2) + 1) -/ ring
 have e0 : 0≤(w-1)^2/w := by positivity
 have f0 : 0≤(w-1)^2*(3/w+2/w^2+1/w^3) := by positivity
 have e1 : (w-1)^2/w≤h^2/(1-h) := by gcongr
 have c2 : (1-h)^3≤(1-h)^2 := pow_le_pow_of_le_one p.le (by linarith) (by norm_num)
 have f1 : (w-1)^2*(3/w+2/w^2+1/w^3)≤h^2*(3/(1-h)^3+2/(1-h)^3+1/(1-h)^3) := by
  have : (1-h)^3≤w := c2.trans (by nlinarith)
  have : (1-h)^3≤w^2 := c2.trans (by gcongr)
  have : (1-h)^3≤w^3 := by gcongr
  gcongr ?_*(3/?_+2/?_+1/?_)
 have k (A x u v : ℝ) (i : -(h^2*u)≤x) (j : x≤h^2*v) : -(h^2*max (A*u) (-A*v))≤A*x := by
  rcases le_total 0 A with c|c
  --> c : 0 ≤ A
  · grw [← le_max_left]; /-> ⊢ -(h ^ 2 * (A * u)) ≤ A * x -/ nlinarith only [c,i]
  --> c : A ≤ 0
  · grw [← le_max_right]; /-> ⊢ -(h ^ 2 * (-A * v)) ≤ A * x -/ nlinarith only [c,j]
 have u := k A (1/w-1+m) (1/2) (1/(1-h)) (by linarith [sq_nonneg (w-1)]) (by linear_combination e+e1+a)
 --> u : -(h ^ 2 * max (A * (1 / 2)) (-A * (1 / (1 - h)))) ≤ A * (1 / w - 1 + m)
 have v := k B (1/w^3-1+3*m) 1.5 (6/(1-h)^3) (by linarith [sq_nonneg (w-1)]) (by linear_combination f+f1+3*a)
 --> v : -(h ^ 2 * max (B * 1.5) (-B * (6 / (1 - h) ^ 3))) ≤ B * (1 / w ^ 3 - 1 + 3 * m)
 rw [mul_one_div,mul_one_div] at u
 --> u : -(h ^ 2 * max (A / 2) (-A / (1 - h))) ≤ A * (1 / w - 1 + m)
 rw [mul_comm B 1.5,show -B*(6/(1-h)^3)= -6*B/(1-h)^3 by ring] at v
 --> v : -(h ^ 2 * max (1.5 * B) (-6 * B / (1 - h) ^ 3)) ≤ B * (1 / w ^ 3 - 1 + 3 * m)
 unfold serr; /-> ⊢ A + B - h * h * (max (A / 2) (-A / (1 - h)) + max (1.5 * B) (-6 * B / (1 - h) ^ 3)) - (A + 3 * B) * m ≤ A / w + B / w ^ 3 -/ linear_combination u+v
lemma vect {w m h : ℝ} (P D : Space) (p : 0<1-h) (l : |w-1|≤h) (a : m≤w-1) (b : w^2-1-2*m≤h^2) (n : ‖P‖≤1) (i : inner ℝ P D=m) (d : ‖D‖^2=w^2-1-2*m) : ‖(1/w-1+m)•P+(1/w-1)•D‖≤0.58*h^2/(1-h) := by
 obtain ⟨l,u⟩ := abs_le.1 l
 --> l : -h ≤ w - 1;  u : w - 1 ≤ h
 have W : 0<w := by linarith
 obtain ⟨c,c0,rfl⟩ : ∃ c,0≤c ∧ m=w-1-c := ⟨w-1-m,by linarith,by ring⟩
 --> ⊢ ‖(1 / w - 1 + (w - 1 - c)) • P + (1 / w - 1) • D‖ ≤ 0.58 * h ^ 2 / (1 - h)
 apply le_of_sq_le_sq _ (by positivity)
 --> ⊢ ‖(1 / w - 1 + (w - 1 - c)) • P + (1 / w - 1) • D‖ ^ 2 ≤ (0.58 * h ^ 2 / (1 - h)) ^ 2
 simp only [norm_add_sq_real,norm_smul,mul_pow,Real.norm_eq_abs,sq_abs,real_inner_smul_left,real_inner_smul_right,i,d]
 --> ⊢ (1 / w - 1 + (w - 1 - c)) ^ 2 * ‖P‖ ^ 2 + 2 * ((1 / w - 1) * ((1 / w - 1 + (w - 1 - c)) * (w - 1 - c))) + (1 / w - 1) ^ 2 * (w ^ 2 - 1 - 2 * (w - 1 - c)) ≤ (0.58 * h ^ 2 / (1 - h)) ^ 2
 grw [n]
 --> ⊢ (1 / w - 1 + (w - 1 - c)) ^ 2 * 1 ^ 2 + … + … ≤ (0.58 * h ^ 2 / (1 - h)) ^ 2
 calc _=c^2*(1-(w-1)^2)/w^2+2*(w-1)^2*c/w := by field_simp; /-> ⊢ (1 - w + w * (w - 1 - c)) * (1 - w + w * (w - 1 - c) + (1 - w) * (w - 1 - c) * 2) + (1 - w) ^ 2 * (w ^ 2 - 1 - (w - 1 - c) * 2) = c * (c * (1 - (w - 1) ^ 2) + w * (w - 1) ^ 2 * 2) -/ ring
  _≤c^2*1/(1-h)^2+2*(w-1)^2*c/(1-h)^2 := by gcongr <;> nlinarith only [l,u,p,sq_nonneg (w-1)]
  _≤_ := by
   rw [← add_div,div_pow]; gcongr ?_/_
   --> ⊢ c ^ 2 * 1 + 2 * (w - 1) ^ 2 * c ≤ (0.58 * h ^ 2) ^ 2
   have : ((w-1)^2+2*c)^2≤(h^2)^2 := pow_le_pow_left₀ (by positivity) (by linarith) 2
   linarith [sq_nonneg ((w-1)^2-c),sq_nonneg (h^2)]
lemma encl {t r : ℝ} (T : 0≤t) (p d : Space) (hd : ‖d‖≤r) (A B : ℝ) (nz : p+d≠0) (ok : 2*r<ww t p ∨ 0≤A ∧ 0≤B) (u : ℝ) (hu : u=if 2*r<ww t p then 1/ww t p else 0) :
 (if 2*r<ww t p then A*u+B*(u*u*u)-serr (A*u) (B*(u*u*u)) (r*u) else A/(ww t p+r))-(A+3*B*u*u)*(u*u*u)*inner ℝ p d≤A/ww t (p+d)+B/ww t (p+d)^3 ∧
 ‖fv t (p+d)-(u•p+u•d-(u*u*u*inner ℝ p d)•p)‖≤ if 2*r<ww t p then 0.58*(r*u)^2/(1-r*u) else 1 := by
 have r0 := (norm_nonneg d).trans hd
 --> r0 : 0 ≤ r
 have W := (norm_pos_iff.2 nz).trans_le (wge T _)
 --> W : 0 < ww t (p + d)
 have L := wlip T p d
 --> L : |ww t (p + d) - ww t p| ≤ ‖d‖
 by_cases c : 2*r<ww t p <;> simp only [c,if_true,if_false] at hu ⊢
 --> c : 2 * r < ww t p;  hu : u = 1 / ww t p  ⊢ … - … ≤ … ∧ … ≤ 0.58 * (r * u) ^ 2 / (1 - r * u)
 · have V : 0<ww t p := by linarith
   have U : 0<u := by rw [hu]; /-> ⊢ 0 < 1 / ww t p -/ positivity
   have uw : u*ww t p=1 := by rw [hu]; /-> ⊢ 1 / ww t p * ww t p = 1 -/ field_simp
   have P : 0<1-r*u := by nlinarith
   have l : |u*ww t (p+d)-1|≤‖u•d‖ := by rw [← uw,← mul_sub,abs_mul,norm_smul,Real.norm_eq_abs]; /-> ⊢ |u| * |ww t (p + d) - ww t p| ≤ |u| * ‖d‖ -/ gcongr
   have n : ‖u•d‖≤r*u := by rw [norm_smul,Real.norm_of_nonneg U.le,mul_comm]; /-> ⊢ ‖d‖ * u ≤ r * u -/ gcongr
   have e : ‖u•d‖^2=(u*ww t (p+d))^2-1-2*(u*u*inner ℝ p d) := by
    rw [show (1:ℝ)=(u*ww t p)^2 by simp [uw]]
    --> ⊢ ‖u • d‖ ^ 2 = (u * ww t (p + d)) ^ 2 - (u * ww t p) ^ 2 - 2 * (u * u * inner ℝ p d)
    simp only [norm_smul,mul_pow,w2 T,norm_add_sq_real,Real.norm_of_nonneg U.le]; /-> ⊢ u ^ 2 * ‖d‖ ^ 2 = u ^ 2 * (‖p‖ ^ 2 + 2 * inner ℝ p d + ‖d‖ ^ 2 + t) - u ^ 2 * (‖p‖ ^ 2 + t) - 2 * (u * u * inner ℝ p d) -/ ring
   have a : u*u*inner ℝ p d≤u*ww t (p+d)-1 := by have := pow_le_pow_left₀ (abs_nonneg _) l 2; rw [sq_abs] at this; /-> this : (u * ww t (p + d) - 1) ^ 2 ≤ ‖u • d‖ ^ 2 -/ linarith
   have b := e.symm.trans_le (pow_le_pow_left₀ (norm_nonneg _) n 2)
   --> b : (u * ww t (p + d)) ^ 2 - 1 - 2 * (u * u * inner ℝ p d) ≤ (r * u) ^ 2
   constructor
   --> ⊢ A * u + B * (u * u * u) - serr (A * u) (B * (u * u * u)) (r * u) - (A + 3 * B * u * u) * (u * u * u) * inner ℝ p d ≤ A / ww t (p + d) + B / ww t (p + d) ^ 3
   · refine le_trans (le_of_eq (by ring)) ((scal (A*u) (B*(u*u*u)) P (by positivity) (by linarith [(abs_le.1 l).1]) a b).trans_eq (by field_simp))
   --> ⊢ ‖fv t (p + d) - (u • p + u • d - (u * u * u * inner ℝ p d) • p)‖ ≤ 0.58 * (r * u) ^ 2 / (1 - r * u)
   · refine le_trans (le_of_eq (congrArg _ ?_)) (vect (u•p) (u•d) P (l.trans n) a b (by rw [hu,one_div]; exact fv1 T p) (by simp only [real_inner_smul_left,real_inner_smul_right,mul_assoc]) e)
     --> ⊢ … = (1 / (u * ww t (p + d)) - 1 + u * u * inner ℝ p d) • u • p + (1 / (u * ww t (p + d)) - 1) • u • d
     unfold fv; /-> ⊢ (ww t (p + d))⁻¹ • (p + d) - … = … -/ match_scalars <;> field_simp <;> ring
 --> c : ¬2 * r < ww t p;  hu : u = 0  ⊢ A / (ww t p + r) - … ≤ … ∧ … ≤ 1
 · obtain ⟨a,b⟩ := ok.resolve_left c
   --> a : 0 ≤ A;  b : 0 ≤ B
   subst hu
   --> ⊢ A / (ww t p + r) - (A + 3 * B * 0 * 0) * (0 * 0 * 0) * inner ℝ p d ≤ … ∧ ‖fv t (p + d) - (0 • p + 0 • d - (0 * 0 * 0 * inner ℝ p d) • p)‖ ≤ 1
   refine ⟨?_,by simpa using fv1 T (p+d)⟩
   --> ⊢ A / (ww t p + r) - (A + 3 * B * 0 * 0) * (0 * 0 * 0) * inner ℝ p d ≤ A / ww t (p + d) + B / ww t (p + d) ^ 3
   simp only [mul_zero,zero_mul,sub_zero]
   --> ⊢ A / (ww t p + r) ≤ A / ww t (p + d) + B / ww t (p + d) ^ 3
   exact le_add_of_le_of_nonneg (by gcongr; linarith [(abs_le.1 L).2]) (by positivity)
lemma bn (n x) : 0≤boys n x := intervalIntegral.integral_nonneg zero_le_one fun u h => by have := h.1; positivity
lemma btan (x y) : boys 0 x-(y-x)*boys 1 x≤boys 0 y := by
 unfold boys
 rw [← intervalIntegral.integral_const_mul,← intervalIntegral.integral_sub (Continuous.intervalIntegrable (by fun_prop) _ _) (Continuous.intervalIntegrable (by fun_prop) _ _)]
 refine intervalIntegral.integral_mono_on zero_le_one (Continuous.intervalIntegrable (by fun_prop) _ _) (Continuous.intervalIntegrable (by fun_prop) _ _) fun t _ => ?_
 --> t : ℝ;  x✝ : t ∈ Set.Icc 0 1
 --> ⊢ t ^ (2 * 0) * rexp (-x * t ^ 2) - (y - x) * (t ^ (2 * 1) * rexp (-x * t ^ 2)) ≤ t ^ (2 * 0) * rexp (-y * t ^ 2)
 rw [show -y*t^2=(x-y)*t^2+ -x*t^2 by ring,Real.exp_add]
 --> ⊢ … ≤ t ^ (2 * 0) * (rexp ((x - y) * t ^ 2) * rexp (-x * t ^ 2))
 linear_combination mul_le_mul_of_nonneg_right (Real.add_one_le_exp ((x-y)*t^2)) (Real.exp_pos (-x*t^2)).le
lemma ktan {t r} (T : 0<t) (p d : Space) (h : ‖d‖≤r) : KK t (‖p‖^2)-2/√(π*t)*boys 1 (‖p‖^2/t)/t*(r^2+2*inner ℝ p d)≤K t (p+d) := by
 have := bn 1 (‖p‖^2/t)
 --> this : 0 ≤ boys 1 (‖p‖ ^ 2 / t)
 rw [KE T]; unfold KK
 --> ⊢ 2 / √(π * t) * boys 0 (‖p‖ ^ 2 / t) - … ≤ 2 / √(π * t) * boys 0 (‖p + d‖ ^ 2 / t)
 grw [← btan (‖p‖^2/t) (‖p+d‖^2/t),← pow_le_pow_left₀ (norm_nonneg _) h 2]
 --> ⊢ 2 / √(π * t) * boys 0 (‖p‖ ^ 2 / t) - … * (‖d‖ ^ 2 + 2 * inner ℝ p d) ≤ 2 / √(π * t) * (boys 0 (‖p‖ ^ 2 / t) - (‖p + d‖ ^ 2 / t - ‖p‖ ^ 2 / t) * boys 1 (‖p‖ ^ 2 / t))
 rw [norm_add_sq_real]; apply le_of_eq; /-> ⊢ … = 2 / √(π * t) * (boys 0 (‖p‖ ^ 2 / t) - ((‖p‖ ^ 2 + 2 * inner ℝ p d + ‖d‖ ^ 2) / t - ‖p‖ ^ 2 / t) * boys 1 (‖p‖ ^ 2 / t)) -/ ring
def Fld (x : Space) := ∑ a ∈ range nf,fc a•fv (ft a) (x-vec (fR a))
def Sca (x : Space) := ∑ a ∈ range nf,(al a/ww (ft a) (x-vec (fR a))+be a/ww (ft a) (x-vec (fR a))^3)
def Pot (s : ℝ) (x : Space) := ∑ a ∈ range ns,sc a*K (s+st a) (x-vec (sR a))
def Good (x : Space) := ∃ s,0<s ∧ ee≤Sca x+Pot s x-KK (s+s) 0/2-‖Fld x‖^2/2
lemma quad (X F J : Space) {E j} (h : ‖X-(F+J)‖≤E) (k : ‖J‖≤j) : ‖X‖^2≤‖F‖^2+2*inner ℝ F J+2*(‖F‖*E)+(j+E)^2 := by
 obtain ⟨R,rfl⟩ : ∃ R,X=F+J+R := ⟨X-(F+J),by abel⟩
 --> ⊢ ‖F + J + R‖ ^ 2 ≤ ‖F‖ ^ 2 + 2 * inner ℝ F J + 2 * (‖F‖ * E) + (j + E) ^ 2
 rw [add_sub_cancel_left] at h
 --> h : ‖R‖ ≤ E
 rw [add_assoc F,norm_add_sq_real,inner_add_right]
 --> ⊢ ‖F‖ ^ 2 + 2 * (inner ℝ F J + inner ℝ F R) + ‖J + R‖ ^ 2 ≤ …
 grw [norm_add_le_of_le k h,real_inner_le_norm F R,h]; /-> ⊢ ‖F‖ ^ 2 + 2 * (inner ℝ F J + ‖F‖ * E) + (j + E) ^ 2 ≤ ‖F‖ ^ 2 + 2 * inner ℝ F J + 2 * (‖F‖ * E) + (j + E) ^ 2 -/ linarith
section
variable (hf : ∀ a<nf,0≤ft a ∧ fb a<4096) (hs : ∀ a<ns,0<st a ∧ 0≤ sc a) {X : Space} (nz : ∀ a,X≠vec (fR a))
include hf hs nz
lemma cellok {x y z r s} (s0 : 0<s) (h : ee≤cell x y z r s) (hd : ‖X-vec (tri x y z)‖≤r) : Good X := by
 refine ⟨s,s0,?_⟩
 --> ⊢ ee ≤ Sca X + Pot s X - KK (s + s) 0 / 2 - ‖Fld X‖ ^ 2 / 2
 unfold cell at h
 extract_lets -merge p w r2 u u3 cu cp g F J E S P q D V L FF JJ at h
 --> p : ℕ → ℕ → ℝ;  w : ℕ → ℝ;  r2 : ℝ;  u u3 cu : ℕ → ℝ;  cp : ℕ → ℕ → ℝ;  g F : ℕ → ℝ;  J : ℕ → ℕ → ℝ
 --> E S : ℝ;  P : ℕ → ℕ → ℝ;  q D : ℕ → ℝ;  V L FF JJ : ℝ
 --> h : ee ≤ if ∀ a < nf, r2 < w a ∨ 0 ≤ al a ∧ 0 ≤ be a then S + V - KK (s + s) 0 / 2 - √L * r - FF ^ 2 / 2 - FF * E - (JJ * r + E) ^ 2 / 2 else ee - 1
 split_ifs at h with ok
 swap; /-> ok : ¬∀ a < nf, r2 < w a ∨ 0 ≤ al a ∧ 0 ≤ be a;  h : ee ≤ ee - 1 -/ linarith
 --> ok : ∀ a < nf, r2 < w a ∨ 0 ≤ al a ∧ 0 ≤ be a
 --> h : ee ≤ S + V - KK (s + s) 0 / 2 - √L * r - FF ^ 2 / 2 - FF * E - (JJ * r + E) ^ 2 / 2
 set d := X-vec (tri x y z)
 have ep (a) : vec (p a)+d=X-vec (fR a) := by ext k; /-> k : Fin 3  ⊢ (vec (p a) + d).ofLp k = (X - vec (fR a)).ofLp k -/ simp [vec,p,d]
 have eP (a) : vec (P a)+d=X-vec (sR a) := by ext k; /-> k : Fin 3  ⊢ (vec (P a) + d).ofLp k = (X - vec (sR a)).ofLp k -/ simp [vec,P,d]
 clear_value d
 have ew (a) : ww (ft a) (vec (p a))=w a := by simp only [w,ww,← sq,vsq]
 have en (a) (m : a ∈ range nf) := encl (hf a (mem_range.1 m)).1 (vec (p a)) d hd (al a) (be a) (by rw [ep]; exact sub_ne_zero.2 (nz a)) (by rw [ew]; exact ok a (mem_range.1 m)) (u a) (by rw [ew])
 simp only [ew,ep] at en
 have A : S-∑ a ∈ range nf,g a*inner ℝ (vec (p a)) d≤Sca X := (sum_sub_distrib _ _).symm.trans_le (sum_le_sum fun a m => (en a m).1)
 have B : V-2*∑ a ∈ range ns,D a*inner ℝ (vec (P a)) d≤Pot s X := by
  simp only [V]; rw [mul_sum,← sum_sub_distrib]; refine sum_le_sum fun a m => ?_
  --> a : ℕ;  m : a ∈ range ns
  --> ⊢ sc a * KK (s + st a) (q a) - D a * r * r - 2 * (D a * inner ℝ (vec (P a)) d) ≤ sc a * K (s + st a) (X - vec (sR a))
  obtain ⟨i,j⟩ := hs a (mem_range.1 m)
  --> i : 0 < st a;  j : 0 ≤ sc a
  rw [← eP]; simp only [D,q,← sq,vsq]
  --> ⊢ sc a * KK (s + st a) (‖vec (P a)‖ ^ 2) - sc a * (2 / √(π * (s + st a)) * boys 1 (‖vec (P a)‖ ^ 2 / (s + st a)) / (s + st a)) * r * r - 2 * (sc a * (2 / √(π * (s + st a)) * boys 1 (‖vec (P a)‖ ^ 2 / (s + st a)) / (s + st a)) * inner ℝ (vec (P a)) d) ≤ sc a * K (s + st a) (vec (P a) + d)
  linear_combination mul_le_mul_of_nonneg_left (ktan (add_pos s0 i) (vec (P a)) d hd) j
 let Jd := vec fun k => inner ℝ (vec (J k)) d
 have lin (n) (c : ℕ → ℝ) (p : ℕ → ℕ → ℝ) : ∑ a ∈ range n,c a*inner ℝ (vec (p a)) d=∑ k : Fin 3,(∑ a ∈ range n,c a*p a k)*d k := by
  simp only [inn,vec,mul_sum,sum_mul,mul_assoc]; /-> ⊢ ∑ x ∈ range n, ∑ i, c x * (p x ↑i * d.ofLp i) = ∑ x, ∑ x_1 ∈ range n, c x_1 * (p x_1 ↑x * d.ofLp x) -/ exact sum_comm
 have e : vec F+Jd=∑ a ∈ range nf,fc a•(u a•vec (p a)+u a•d-(u a*u a*u a*inner ℝ (vec (p a)) d)•vec (p a)) := by
  ext k
  --> k : Fin 3  ⊢ (vec F + Jd).ofLp k = (∑ a ∈ range nf, …).ofLp k
  have : Jd k=(∑ a ∈ range nf,cu a)*d k-∑ a ∈ range nf,cp a k*inner ℝ (vec (p a)) d := by
   rw [lin]; /-> ⊢ Jd.ofLp k = (∑ a ∈ range nf, cu a) * d.ofLp k - ∑ k_1, (∑ a ∈ range nf, cp a ↑k * p a ↑k_1) * d.ofLp k_1 -/ simp [Jd,vec,inn,J,sub_mul,Fin.val_inj]
  rw [PiLp.add_apply,this]
  --> ⊢ (vec F).ofLp k + ((∑ a ∈ range nf, cu a) * d.ofLp k - ∑ a ∈ range nf, cp a ↑k * inner ℝ (vec (p a)) d) = …
  simp only [WithLp.ofLp_sum,Finset.sum_apply,PiLp.smul_apply,PiLp.add_apply,PiLp.sub_apply,smul_eq_mul,vec,F,sum_mul,← sum_sub_distrib,← sum_add_distrib,cp,cu,u3]
  --> ⊢ ∑ x ∈ range nf, (fc x * u x * p x ↑k + (fc x * u x * d.ofLp k - fc x * (u x * u x * u x) * p x ↑k * inner ℝ (WithLp.toLp 2 fun k => p x ↑k) d)) = ∑ c ∈ range nf, fc c * (u c * p c ↑k + u c * d.ofLp k - u c * u c * u c * inner ℝ (WithLp.toLp 2 fun k => p c ↑k) d * p c ↑k)
  exact sum_congr rfl fun _ _ => by ring
 have C := quad (Fld X) (vec F) Jd (E:=E) (j:=JJ*r) (by
  --> ⊢ ‖Fld X - (vec F + Jd)‖ ≤ E
  rw [e,Fld,← sum_sub_distrib]; refine norm_sum_le_of_le _ fun a m => ?_
  --> a : ℕ;  m : a ∈ range nf
  --> ⊢ ‖fc a • fv (ft a) (X - vec (fR a)) - fc a • (u a • vec (p a) + u a • d - (u a * u a * u a * inner ℝ (vec (p a)) d) • vec (p a))‖ ≤ |fc a| * if r2 < w a then 0.58 * (r * u a) ^ 2 / (1 - r * u a) else 1
  rw [← smul_sub,norm_smul]; exact mul_le_mul_of_nonneg_left (en a m).2 (abs_nonneg _)) (by
  --> ⊢ ‖Jd‖ ≤ JJ * r
  have : 0≤JJ := Real.sqrt_nonneg _
  grw [← hd]; apply le_of_sq_le_sq _ (by positivity)
  --> ⊢ ‖Jd‖ ^ 2 ≤ (JJ * ‖d‖) ^ 2
  rw [mul_pow,Real.sq_sqrt (by positivity),← vsq,sum_mul]
  --> ⊢ ∑ k ∈ range 3, inner ℝ (vec (J k)) d ^ 2 ≤ ∑ i ∈ range 3, (∑ l ∈ range 3, J i l ^ 2) * ‖d‖ ^ 2
  refine sum_le_sum fun k _ => ?_
  --> k : ℕ;  x✝ : k ∈ range 3  ⊢ inner ℝ (vec (J k)) d ^ 2 ≤ (∑ l ∈ range 3, J k l ^ 2) * ‖d‖ ^ 2
  rw [vsq,← mul_pow,← sq_abs]; gcongr; /-> ⊢ |inner ℝ (vec (J k)) d| ≤ ‖vec (J k)‖ * ‖d‖ -/ exact abs_real_inner_le_norm _ _)
 --> C : ‖Fld X‖ ^ 2 ≤ ‖vec F‖ ^ 2 + 2 * inner ℝ (vec F) Jd + 2 * (‖vec F‖ * E) + (JJ * r + E) ^ 2
 have f : FF=‖vec F‖ := by simp only [FF,vsq,Real.sqrt_sq (norm_nonneg _)]
 have l : (∑ a ∈ range nf,g a*inner ℝ (vec (p a)) d)+2*(∑ a ∈ range ns,D a*inner ℝ (vec (P a)) d)+inner ℝ (vec F) Jd≤√L*r := by
  simp only [L,sq_abs,lin]; rw [vsq,Real.sqrt_sq (norm_nonneg _)]
  --> ⊢ ∑ x, (∑ a ∈ range nf, g a * p a ↑x) * d.ofLp x + 2 * ∑ x, (∑ a ∈ range ns, D a * P a ↑x) * d.ofLp x + inner ℝ (vec F) Jd ≤ ‖vec fun x => ∑ a ∈ range nf, g a * p a x + 2 * ∑ a ∈ range ns, D a * P a x + ∑ l ∈ range 3, F l * J l x‖ * r
  grw [← hd,← real_inner_le_norm]
  --> ⊢ … ≤ inner ℝ (vec …) d
  simp only [Jd,inn,vec,sum_range_succ,sum_range_zero,Fin.sum_univ_three,Fin.val_zero,Fin.val_one,Fin.val_two]; apply le_of_eq; ring
 rw [f] at h; /-> h : ee ≤ S + V - KK (s + s) 0 / 2 - √L * r - ‖vec F‖ ^ 2 / 2 - ‖vec F‖ * E - (JJ * r + E) ^ 2 / 2 -/ linarith only [h,A,B,C,l]
lemma farok (h : ee≤far) (l : 4096≤‖X‖) : Good X := by
 refine ⟨1000000,by norm_num,?_⟩
 --> ⊢ ee ≤ Sca X + Pot 1000000 X - KK (1000000 + 1000000) 0 / 2 - ‖Fld X‖ ^ 2 / 2
 have P : 0≤Pot 1000000 X := sum_nonneg fun a m => mul_nonneg (hs a (mem_range.1 m)).2 (Kn (by linarith [(hs a (mem_range.1 m)).1]) _)
 replace hf := fun a m => hf a (mem_range.1 m)
 --> hf : ∀ a ∈ range nf, 0 ≤ ft a ∧ fb a < 4096
 have X0 : 0<‖X‖ := by linarith
 have e (a) : fb a=‖vec (fR a)‖+√(ft a) := by simp only [fb,vsq,Real.sqrt_sq (norm_nonneg _)]
 have w (a) (m : a ∈ range nf) : |‖X‖-ww (ft a) (X-vec (fR a))|≤fb a := by
  have t := (hf a m).1
  --> t : 0 ≤ ft a
  have := abs_le.1 (wlip t X (-vec (fR a))); rw [← sub_eq_add_neg,norm_neg] at this
  --> this : -‖vec (fR a)‖ ≤ ww (ft a) (X - vec (fR a)) - ww (ft a) X ∧ ww (ft a) (X - vec (fR a)) - ww (ft a) X ≤ ‖vec (fR a)‖
  have u : ww (ft a) X≤‖X‖+√(ft a) := Real.sqrt_le_iff.2 ⟨by positivity,by nlinarith [Real.sq_sqrt t,Real.sqrt_nonneg (ft a)]⟩
  rw [abs_le,e]; /-> ⊢ -(‖vec (fR a)‖ + √(ft a)) ≤ ‖X‖ - ww (ft a) (X - vec (fR a)) ∧ ‖X‖ - ww (ft a) (X - vec (fR a)) ≤ ‖vec (fR a)‖ + √(ft a) -/ constructor <;> linarith [this.1,this.2,wge t X,Real.sqrt_nonneg (ft a)]
 have S : -(∑ a ∈ range nf,(|al a|/(4096-fb a)+|be a|/(4096-fb a)^3))≤Sca X := by
  refine (abs_le.1 ((abs_sum_le_sum_abs _ _).trans (sum_le_sum fun a m => (abs_add_le _ _).trans ?_))).1
  --> a : ℕ;  m : a ∈ range nf
  --> ⊢ |al a / ww (ft a) (X - vec (fR a))| + |be a / ww (ft a) (X - vec (fR a)) ^ 3| ≤ |al a| / (4096 - fb a) + |be a| / (4096 - fb a) ^ 3
  have := sub_pos.2 (hf a m).2
  --> this : 0 < 4096 - fb a
  simp only [abs_div,abs_pow,abs_of_nonneg (wn _ _)]; /-> ⊢ |al a| / ww (ft a) (X - vec (fR a)) + |be a| / ww (ft a) (X - vec (fR a)) ^ 3 ≤ … -/ gcongr <;> linarith [(abs_le.1 (w a m)).2]
 have F : ‖Fld X‖≤|∑ a ∈ range nf,fc a|+∑ a ∈ range nf,|fc a| * (2*fb a/4096) := by
  refine (norm_le_insert' _ ((∑ a ∈ range nf,fc a)•‖X‖⁻¹•X)).trans (add_le_add (by simp [norm_smul,X0.ne']) ?_)
  --> ⊢ ‖Fld X - (∑ a ∈ range nf, fc a) • ‖X‖⁻¹ • X‖ ≤ ∑ a ∈ range nf, |fc a| * (2 * fb a / 4096)
  rw [sum_smul,Fld,← sum_sub_distrib]; refine norm_sum_le_of_le _ fun a m => ?_
  --> a : ℕ;  m : a ∈ range nf
  --> ⊢ ‖fc a • fv (ft a) (X - vec (fR a)) - fc a • ‖X‖⁻¹ • X‖ ≤ |fc a| * (2 * fb a / 4096)
  rw [← smul_sub,norm_smul]; refine mul_le_mul_of_nonneg_left ?_ (abs_nonneg _)
  --> ⊢ ‖fv (ft a) (X - vec (fR a)) - ‖X‖⁻¹ • X‖ ≤ 2 * fb a / 4096
  have W := (norm_pos_iff.2 (sub_ne_zero.2 (nz a))).trans_le (wge (hf a m).1 _)
  --> W : 0 < ww (ft a) (X - vec (fR a))
  have : fv (ft a) (X-vec (fR a))-‖X‖⁻¹•X=‖X‖⁻¹•((‖X‖-ww (ft a) (X-vec (fR a)))•fv (ft a) (X-vec (fR a))-vec (fR a)) := by
   unfold fv; /-> ⊢ (ww (ft a) (X - vec (fR a)))⁻¹ • (X - vec (fR a)) - ‖X‖⁻¹ • X = ‖X‖⁻¹ • ((‖X‖ - ww (ft a) (X - vec (fR a))) • (ww (ft a) (X - vec (fR a)))⁻¹ • (X - vec (fR a)) - vec (fR a)) -/ match_scalars <;> field_simp <;> ring
  rw [this,norm_smul,norm_inv,norm_norm]
  --> ⊢ ‖X‖⁻¹ * ‖(‖X‖ - ww (ft a) (X - vec (fR a))) • fv (ft a) (X - vec (fR a)) - vec (fR a)‖ ≤ 2 * fb a / 4096
  grw [norm_sub_le,norm_smul,fv1 (hf a m).1,inv_anti₀ (by norm_num) l,Real.norm_eq_abs,w a m]
  --> ⊢ 4096⁻¹ * (fb a * 1 + ‖vec (fR a)‖) ≤ 2 * fb a / 4096
  linarith [e a,Real.sqrt_nonneg (ft a)]
 rw [show (1000000+1000000:ℝ)=2000000 by norm_num]
 --> ⊢ ee ≤ Sca X + Pot 1000000 X - KK 2000000 0 / 2 - ‖Fld X‖ ^ 2 / 2
 unfold far at h; grw [F]; /-> h : ee ≤ -∑ a ∈ range nf, (|al a| / (4096 - fb a) + |be a| / (4096 - fb a) ^ 3) - (|∑ a ∈ range nf, fc a| + ∑ a ∈ range nf, |fc a| * (2 * fb a / 4096)) ^ 2 / 2 - KK 2000000 0 / 2  ⊢ ee ≤ … - (|∑ a ∈ range nf, fc a| + ∑ a ∈ range nf, |fc a| * (2 * fb a / 4096)) ^ 2 / 2 -/ linarith only [h,S,P]
end
lemma b0E (x) : b0 x=boys 0 x := by
 unfold b0; split_ifs with h
 swap; /-> h : ¬1e-6 < x  ⊢ boys 0 x = boys 0 x -/ rfl
 --> h : 1e-6 < x  ⊢ √π / 2 * erf √x / √x = boys 0 x
 have p : 0<x := by linarith
 have := intervalIntegral.integral_comp_mul_left (a:=0) (b:=1) (fun u => Real.exp (-u^2)) (Real.sqrt_pos.2 p).ne'
 --> this : ∫ (x_1 : ℝ) in 0..1, rexp (-(√x * x_1) ^ 2) = (√x)⁻¹ • ∫ (x : ℝ) in √x * 0..√x * 1, rexp (-x ^ 2)
 simp only [mul_pow,Real.sq_sqrt p.le,mul_zero,mul_one,smul_eq_mul] at this
 --> this : ∫ (x_1 : ℝ) in 0..1, rexp (-(x * x_1 ^ 2)) = (√x)⁻¹ * ∫ (x : ℝ) in 0..√x, rexp (-x ^ 2)
 simp only [boys,Numerics.erf,mul_zero,pow_zero,one_mul,neg_mul,this]; field_simp
lemma b1E (x) : b1 (boys 0 x) x=boys 1 x := by
 unfold b1; split_ifs with h
 swap; /-> h : ¬1e-6 < x  ⊢ boys 1 x = boys 1 x -/ rfl
 --> h : 1e-6 < x  ⊢ (boys 0 x - rexp (-x)) / (2 * x) = boys 1 x
 have := intervalIntegral.integral_eq_sub_of_hasDerivAt (a:=0) (b:=1) (f:=fun t => t*Real.exp (-x*t^2)) (f':=fun t => t^(2*0)*Real.exp (-x*t^2)-2*x*(t^(2*1)*Real.exp (-x*t^2))) (fun t _ => ((hasDerivAt_id' t).fun_mul ((hasDerivAt_pow 2 t).const_mul (-x)).exp).congr_deriv (by norm_num; ring)) (Continuous.intervalIntegrable (by fun_prop) _ _)
 rw [intervalIntegral.integral_sub (Continuous.intervalIntegrable (by fun_prop) _ _) (Continuous.intervalIntegrable (by fun_prop) _ _),intervalIntegral.integral_const_mul] at this
 change boys 0 x-2*x*boys 1 x=_ at this
 --> this : boys 0 x - 2 * x * boys 1 x = 1 * rexp (-x * 1 ^ 2) - 0 * rexp (-x * 0 ^ 2)
 simp at this; rw [div_eq_iff (by linarith)]; /-> this : boys 0 x - 2 * x * boys 1 x = rexp (-x)  ⊢ boys 0 x - rexp (-x) = boys 1 x * (2 * x) -/ linarith
lemma c2E (x y z r s) : cell2 x y z r s=cell x y z r s := by
 unfold cell2 cell; simp only [b0E,b1E,KK]
def In (x l h : ℝ) := l≤x ∧ x<l+h
lemma spl {x l h} (i : In x l h) {n : ℕ} (p : 0<n) : ∃ a<n,In x (l+a*(h/n)) (h/n) := by
 have H : 0<h := by linarith [i.1,i.2]
 have q : 0<h/n := by positivity
 have z := div_nonneg (sub_nonneg.2 i.1) q.le
 --> z : 0 ≤ (x - l) / (h / ↑n)
 refine ⟨⌊(x-l)/(h/n)⌋₊,?_,by linarith [(le_div_iff₀ q).1 (Nat.floor_le z)],by linarith [(div_lt_iff₀ q).1 (Nat.lt_floor_add_one ((x-l)/(h/n)))]⟩
 --> ⊢ ⌊(x - l) / (h / ↑n)⌋₊ < n
 rw [Nat.floor_lt z,div_lt_iff₀ q]; field_simp; /-> ⊢ x - l < h -/ linarith [i.2]
lemma good (H : Facts) (X : Space) (nz : ∀ a,X≠vec (fR a)) : Good X := by
 obtain ⟨-,-,-,-,hf,hs,fa,-,⟨n0,s0,l0⟩,tr,lf,-⟩ := H
 --> hf : ∀ a < nf, 0 ≤ ft a ∧ fb a < 4096;  hs : ∀ a < ns, 0 < st a ∧ 0 ≤ sc a;  fa : ee ≤ far
 --> n0 : 0 < nn;  s0 : side 0 = 8192;  l0 : ∀ k < 3, lo 0 k = -4096
 --> tr : ∀ i < nn, 0 < cuts i ∨ ∀ a < 2, ∀ b < 2, ∀ c < 2, i < kid i a b c ∧ kid i a b c < nn ∧ side (kid i a b c) = side i / 2 ∧ lo (kid i a b c) 0 = lo i 0 + ↑a * (side i / 2) ∧ lo (kid i a b c) 1 = lo i 1 + ↑b * (side i / 2) ∧ lo (kid i a b c) 2 = lo i 2 + ↑c * (side i / 2)
 --> lf : ∀ i < nn, ∀ a < cuts i, ∀ b < cuts i, ∀ c < cuts i, ee ≤ sub i a b c
 have key (m) : ∀ i,nn≤ i+m → i<nn → In (X 0) (lo i 0) (side i) → In (X 1) (lo i 1) (side i) → In (X 2) (lo i 2) (side i) → Good X := by
  induction m with
  --> ⊢ ∀ (i : ℕ), nn ≤ i + 0 → …
  | zero => intros; /-> a✝⁴ : nn ≤ i✝ + 0;  a✝³ : i✝ < nn;  a✝² : In (X.ofLp 0) (lo i✝ 0) (side i✝);  a✝¹ : In (X.ofLp 1) (lo i✝ 1) (side i✝);  a✝ : In (X.ofLp 2) (lo i✝ 2) (side i✝) -/ omega
  | succ m ih =>
   --> ih : ∀ (i : ℕ), nn ≤ i + m → i < nn → In (X.ofLp 0) (lo i 0) (side i) → In (X.ofLp 1) (lo i 1) (side i) → In (X.ofLp 2) (lo i 2) (side i) → Good X
   --> ⊢ ∀ (i : ℕ), nn ≤ i + (m + 1) → …
   intro i _ n x y z
   --> i : ℕ;  a✝ : nn ≤ i + (m + 1);  n : i < nn;  x : In (X.ofLp 0) (lo i 0) (side i)
   --> y : In (X.ofLp 1) (lo i 1) (side i);  z : In (X.ofLp 2) (lo i 2) (side i)
   rcases tr i n with p|p
   --> p : 0 < cuts i
   · obtain ⟨a,A,x⟩ := spl x p; obtain ⟨b,B,y⟩ := spl y p; obtain ⟨c,C,z⟩ := spl z p
     --> a : ℕ;  A : a < cuts i;  x : In (X.ofLp 0) (lo i 0 + ↑a * (side i / ↑(cuts i))) (side i / ↑(cuts i))
     --> b : ℕ;  B : b < cuts i;  y : In (X.ofLp 1) (lo i 1 + ↑b * (side i / ↑(cuts i))) (side i / ↑(cuts i))
     --> c : ℕ;  C : c < cuts i;  z : In (X.ofLp 2) (lo i 2 + ↑c * (side i / ↑(cuts i))) (side i / ↑(cuts i))
     refine cellok hf hs nz (Real.exp_pos _) ((lf i n a A b B c C).trans_eq (c2E _ _ _ _ _)) ?_
     --> ⊢ ‖X - vec (tri (lo i 0 + (↑a + 0.5) * (side i / ↑(cuts i))) (lo i 1 + (↑b + 0.5) * (side i / ↑(cuts i))) (lo i 2 + (↑c + 0.5) * (side i / ↑(cuts i))))‖ ≤ 0.8661 * (side i / ↑(cuts i))
     generalize side i/(cuts i:ℝ)=h at x y z ⊢
     --> h : ℝ;  x : In (X.ofLp 0) (lo i 0 + ↑a * h) h;  y : In (X.ofLp 1) (lo i 1 + ↑b * h) h
     --> z : In (X.ofLp 2) (lo i 2 + ↑c * h) h
     --> ⊢ ‖X - vec (tri (lo i 0 + (↑a + 0.5) * h) (lo i 1 + (↑b + 0.5) * h) (lo i 2 + (↑c + 0.5) * h))‖ ≤ 0.8661 * h
     have q {x l a : ℝ} (i : In x (l+a*h) h) : (x-(l+(a+0.5)*h))^2≤h^2/4 := by nlinarith only [i.1,i.2]
     apply le_of_sq_le_sq _ (by linarith [x.1,x.2])
     --> ⊢ … ^ 2 ≤ (0.8661 * h) ^ 2
     rw [nsq,Fin.sum_univ_three]; simp [vec,tri]; /-> ⊢ (X.ofLp 0 - (lo i 0 + (↑a + 0.5) * h)) ^ 2 + (X.ofLp 1 - (lo i 1 + (↑b + 0.5) * h)) ^ 2 + (X.ofLp 2 - (lo i 2 + (↑c + 0.5) * h)) ^ 2 ≤ (0.8661 * h) ^ 2 -/ linarith [q x,q y,q z,sq_nonneg h]
   --> p : ∀ a < 2, ∀ b < 2, ∀ c < 2, i < kid i a b c ∧ kid i a b c < nn ∧ side (kid i a b c) = side i / 2 ∧ lo (kid i a b c) 0 = lo i 0 + ↑a * (side i / 2) ∧ lo (kid i a b c) 1 = lo i 1 + ↑b * (side i / 2) ∧ lo (kid i a b c) 2 = lo i 2 + ↑c * (side i / 2)
   · obtain ⟨a,A,x⟩ := spl x two_pos; obtain ⟨b,B,y⟩ := spl y two_pos; obtain ⟨c,C,z⟩ := spl z two_pos
     --> a : ℕ;  A : a < 2;  x : In (X.ofLp 0) (lo i 0 + ↑a * (side i / ↑2)) (side i / ↑2);  b : ℕ;  B : b < 2
     --> y : In (X.ofLp 1) (lo i 1 + ↑b * (side i / ↑2)) (side i / ↑2);  c : ℕ;  C : c < 2
     --> z : In (X.ofLp 2) (lo i 2 + ↑c * (side i / ↑2)) (side i / ↑2)
     obtain ⟨u,v,s,e,f,g⟩ := p a A b B c C
     --> u : i < kid i a b c;  v : kid i a b c < nn;  s : side (kid i a b c) = side i / 2
     --> e : lo (kid i a b c) 0 = lo i 0 + ↑a * (side i / 2)
     --> f : lo (kid i a b c) 1 = lo i 1 + ↑b * (side i / 2)
     --> g : lo (kid i a b c) 2 = lo i 2 + ↑c * (side i / 2)
     exact ih _ (by omega) v (by rw [s,e]; exact x) (by rw [s,f]; exact y) (by rw [s,g]; /-> ⊢ In (X.ofLp 2) (lo i 2 + ↑c * (side i / 2)) (side i / 2) -/ exact z)
 rcases le_or_gt 4096 ‖X‖ with l|l
 --> l : 4096 ≤ ‖X‖
 · exact farok hf hs nz fa l
 --> l : ‖X‖ < 4096
 have q (k : Fin 3) : In (X k) (lo 0 k) (side 0) := by
  obtain ⟨a,b⟩ := abs_lt.1 ((PiLp.norm_apply_le X k).trans_lt l)
  --> a : -4096 < X.ofLp k;  b : X.ofLp k < 4096
  rw [s0,l0 k k.2]; /-> ⊢ In (X.ofLp k) (-4096) 8192 -/ constructor <;> linarith
 exact key nn 0 (by omega) n0 (q 0) (q 1) (q 2)
def dv (f : Cf → ℝ) (i : Fin 16) (R : Space) (t : ℝ) (x : Cf) := (2/ww t (x i-R)+t/ww t (x i-R)^3)*f x^2+∑ k,fv t (x i-R) k*(2*f x*fderiv ℝ f x (eN i k))
lemma aen (i : Fin 16) (R : Space) : ∀ᵐ x : Cf,x i≠R := Measure.ae_eval_ne (fun _ : Fin 16 => (volume : Measure Space)) i R
lemma ibp {f} (h : Ts f) (i R) {t} (p : 0<t) : HI (dv f i R t) 0 := by
 have W (y) : ww t y≠0 := by unfold ww; /-> ⊢ √(‖y‖ ^ 2 + t) ≠ 0 -/ positivity
 have c := h.s.continuous
 --> c : Continuous f
 have cw : Continuous (ww t) := by unfold ww; /-> ⊢ Continuous fun p => √(‖p‖ ^ 2 + t) -/ fun_prop
 have a (k) : HI (fun x : Cf => (1/ww t (x i-R)-(x i-R) k^2/ww t (x i-R)^3)*f x^2+fv t (x i-R) k*(2*f x*fderiv ℝ f x (eN i k))) 0 := by
  have cv : Continuous fun x : Cf => fv t (x i-R) k := by unfold fv; /-> ⊢ Continuous fun x => ((ww t (x i - R))⁻¹ • (x i - R)).ofLp k -/ fun_prop (disch := simp [W])
  have A : Integrable fun x : Cf => (1/ww t (x i-R)-(x i-R) k^2/ww t (x i-R)^3)*f x^2 := Continuous.integrable_of_hasCompactSupport (by fun_prop (disch := simp [W])) (csq h.k).mul_left
  have B : Integrable fun x : Cf => fv t (x i-R) k*(2*f x*fderiv ℝ f x (eN i k)) := (cv.mul ((continuous_const.mul c).mul (h.d _))).integrable_of_hasCompactSupport (h.k.fderiv_apply ℝ _).mul_left.mul_left
  have v := integral_bilinear_hasLineDerivAt_right_eq_neg_left_of_integrable (μ:=volume) (B:=ContinuousLinearMap.mul ℝ ℝ) (f:=fun x : Cf => fv t (x i-R) k) (f':=fun x => 1/ww t (x i-R)-(x i-R) k^2/ww t (x i-R)^3) (g:=fun x => f x^2) (g':=fun x => 2*f x*fderiv ℝ f x (eN i k)) (v:=eN i k) A B ((cv.mul (c.pow 2)).integrable_of_hasCompactSupport (csq h.k).mul_left) (fun x _ => by
   --> x : Cf;  x✝ : x ∈ tsupport fun x => f x ^ 2
   --> ⊢ HasLineDerivAt ℝ (fun x => (fv t (x i - R)).ofLp k) … x (eN i k)
   have d : HasDerivAt (fun s:ℝ => ww t (x i-R+s•e3 k)) (2*(x i-R) k/(2*ww t (x i-R+(0:ℝ)•e3 k))) 0 := ((dq (x i-R) k).add_const t).sqrt (by positivity)
   refine (((dc (x i-R) k).fun_div d (W _)).congr_deriv ?_).congr_of_eventuallyEq (.of_forall fun s => ?_)
   --> ⊢ (1 * ww t (x i - R + 0 • e3 k) - (x i - R + 0 • e3 k).ofLp k * (2 * (x i - R).ofLp k / (2 * ww t (x i - R + 0 • e3 k)))) / ww t (x i - R + 0 • e3 k) ^ 2 = 1 / ww t (x i - R) - …
   · have := W (x i-R); simp only [zero_smul,add_zero]; /-> this : ww t (x i - R) ≠ 0  ⊢ (1 * ww t (x i - R) - (x i - R).ofLp k * (2 * (x i - R).ofLp k / (2 * ww t (x i - R)))) / ww t (x i - R) ^ 2 = … -/ field_simp
   --> s : ℝ
   --> ⊢ (fun t_1 => (fun x => (fv t (x i - R)).ofLp k) (x + t_1 • eN i k)) s = (fun y => (x i - R + y • e3 k).ofLp k / ww t (x i - R + y • e3 k)) s
   · simp only [fv,eN,Pi.add_apply,Pi.smul_apply,Pi.single_eq_same,add_sub_right_comm,PiLp.smul_apply,smul_eq_mul,div_eq_inv_mul]) (fun x _ => ((ld h.s x _).fun_pow 2).congr_deriv (by simp))
  --> v : ∫ (x : Cf), ((ContinuousLinearMap.mul ℝ ℝ) ((fv t (x i - R)).ofLp k)) (2 * f x * (fderiv ℝ f x) (eN i k)) = -∫ (x : Cf), ((ContinuousLinearMap.mul ℝ ℝ) (1 / ww t (x i - R) - (x i - R).ofLp k ^ 2 / ww t (x i - R) ^ 3)) (f x ^ 2)
  simp only [ContinuousLinearMap.mul_apply'] at v
  --> v : ∫ (x : Cf), (fv t (x i - R)).ofLp k * (2 * f x * (fderiv ℝ f x) (eN i k)) = -∫ (x : Cf), … * f x ^ 2
  exact ((hi A).add (hi B)).cg (fun _ => rfl) (by linarith)
 refine (HI.sum univ fun k _ => a k).cg (fun x => ?_) (by simp)
 --> x : Cf
 --> ⊢ ∑ i_1, ((1 / ww t (x i - R) - (x i - R).ofLp i_1 ^ 2 / ww t (x i - R) ^ 3) * f x ^ 2 + (fv t (x i - R)).ofLp i_1 * (2 * f x * (fderiv ℝ f x) (eN i i_1))) = dv f i R t x
 rw [sum_add_distrib,← sum_mul,sum_sub_distrib,← sum_div _ (fun k => (x i-R) k^2),← nsq,dv,eq_sub_of_add_eq (w2 p.le _).symm]
 --> ⊢ (∑ x_1, 1 / ww t (x i - R) - (ww t (x i - R) ^ 2 - t) / ww t (x i - R) ^ 3) * f x ^ 2 + ∑ x_1, (fv t (x i - R)).ofLp x_1 * (2 * f x * (fderiv ℝ f x) (eN i x_1)) = (2 / ww t (x i - R) + t / ww t (x i - R) ^ 3) * f x ^ 2 + ∑ k, (fv t (x i - R)).ofLp k * (2 * f x * (fderiv ℝ f x) (eN i k))
 congr 2; have := W (x i-R); rw [Fin.sum_univ_three]; field_simp; /-> this : ww t (x i - R) ≠ 0  ⊢ ww t (x i - R) ^ 2 * (1 + 1 + 1) - (ww t (x i - R) ^ 2 - t) = ww t (x i - R) ^ 2 * 2 + t -/ ring
lemma ibp0 {f} (h : Ts f) (i R) {t} (p : 0≤t) : HI (dv f i R t) 0 := by
 have c := h.s.continuous
 --> c : Continuous f
 have d := h.d
 --> d : ∀ (v : Cf), Continuous fun x => (fderiv ℝ f x) v
 have I := ((hi (loc1 (f:=fun x => f x^2) (c.pow 2) (csq h.k) i R)).mul 3).add (HI.sum univ fun k _ => hi (show Integrable (fun x => 2*f x*fderiv ℝ f x (eN i k)) from ((continuous_const.mul c).mul (d _)).integrable_of_hasCompactSupport (h.k.fderiv_apply ℝ _).mul_left).norm)
 --> I : HI (fun x => 3 * (1 / ‖x i - R‖ * f x ^ 2) + ∑ i_1, ‖2 * f x * (fderiv ℝ f x) (eN i i_1)‖) ((3 * ∫ (x : Cf), 1 / ‖x i - R‖ * f x ^ 2) + ∑ i_1, ∫ (x : Cf), ‖2 * f x * (fderiv ℝ f x) (eN i i_1)‖)
 have m (t) : AEStronglyMeasurable (dv f i R t) volume := by
  apply Measurable.aestronglyMeasurable; unfold dv fv ww; /-> ⊢ Measurable fun x => (2 / √(‖x i - R‖ ^ 2 + t) + t / √(‖x i - R‖ ^ 2 + t) ^ 3) * f x ^ 2 + ∑ k, ((√(‖x i - R‖ ^ 2 + t))⁻¹ • (x i - R)).ofLp k * (2 * f x * (fderiv ℝ f x) (eN i k)) -/ fun_prop
 have b (t) (p : 0≤t) : ∀ᵐ x : Cf,‖dv f i R t x‖≤3*(1/‖x i-R‖*f x^2)+∑ k,‖2*f x*fderiv ℝ f x (eN i k)‖ := by
  filter_upwards [aen i R] with x n
  --> x : Cf;  n : x i ≠ R
  have N := norm_pos_iff.2 (sub_ne_zero.2 n)
  --> N : 0 < ‖x i - R‖
  have W := N.trans_le (wge p _)
  --> W : 0 < ww t (x i - R)
  refine norm_add_le_of_le ?_ (norm_sum_le_of_le _ fun k _ => ?_)
  --> ⊢ ‖(2 / ww t (x i - R) + t / ww t (x i - R) ^ 3) * f x ^ 2‖ ≤ 3 * (1 / ‖x i - R‖ * f x ^ 2)
  · rw [Real.norm_of_nonneg (by positivity),← mul_assoc]; gcongr ?_*_
    --> ⊢ 2 / ww t (x i - R) + t / ww t (x i - R) ^ 3 ≤ 3 * (1 / ‖x i - R‖)
    grw [wge p (x i-R)]; field_simp; /-> ⊢ 2 * ww t (x i - R) ^ 2 + t ≤ ww t (x i - R) ^ 2 * 3 -/ linarith [w2 p (x i-R),sq_nonneg ‖x i-R‖]
  --> k : Fin 3;  x✝ : k ∈ univ
  --> ⊢ ‖(fv t (x i - R)).ofLp k * (2 * f x * (fderiv ℝ f x) (eN i k))‖ ≤ ‖2 * f x * (fderiv ℝ f x) (eN i k)‖
  · rw [norm_mul]; /-> ⊢ ‖(fv t (x i - R)).ofLp k‖ * ‖2 * f x * (fderiv ℝ f x) (eN i k)‖ ≤ ‖2 * f x * (fderiv ℝ f x) (eN i k)‖ -/ exact mul_le_of_le_one_left (norm_nonneg _) ((PiLp.norm_apply_le _ k).trans (fv1 p _))
 have ev : ∀ᶠ s in 𝓝[>] t,0<s := eventually_nhdsWithin_of_forall fun s k => p.trans_lt k
 refine ⟨I.1.mono' (m t) (b t p),tendsto_nhds_unique (tendsto_integral_filter_of_dominated_convergence _ (.of_forall m) (ev.mono fun s k => b s k.le) I.1 ?_) (tendsto_const_nhds.congr' (ev.mono fun s k => (ibp h i R k).2.symm))⟩
 --> ⊢ ∀ᵐ (a : Cf), Tendsto (fun n => dv f i R n a) (𝓝[>] t) (𝓝 (dv f i R t a))
 filter_upwards [aen i R] with x n
 --> x : Cf;  n : x i ≠ R  ⊢ Tendsto (fun n => dv f i R n x) (𝓝[>] t) (𝓝 (dv f i R t x))
 have N := norm_pos_iff.2 (sub_ne_zero.2 n)
 --> N : 0 < ‖x i - R‖
 have : ContinuousAt (fun s => dv f i R s x) t := by
  simp only [dv,fv,ww,PiLp.smul_apply,smul_eq_mul,Fin.sum_univ_three]; /-> ⊢ ContinuousAt (fun s => (2 / √(‖x i - R‖ ^ 2 + s) + s / √(‖x i - R‖ ^ 2 + s) ^ 3) * f x ^ 2 + ((√(‖x i - R‖ ^ 2 + s))⁻¹ * (x i - R).ofLp 0 * (2 * f x * (fderiv ℝ f x) (eN i 0)) + (√(‖x i - R‖ ^ 2 + s))⁻¹ * (x i - R).ofLp 1 * (2 * f x * (fderiv ℝ f x) (eN i 1)) + (√(‖x i - R‖ ^ 2 + s))⁻¹ * (x i - R).ofLp 2 * (2 * f x * (fderiv ℝ f x) (eN i 2)))) t -/ fun_prop (disch := positivity)
 exact this.tendsto.mono_left nhdsWithin_le_nhds
lemma aed (i j : Fin 16) : ∀ᵐ x : Cf,j≠i → x i-x j≠0 := by
 by_cases n : j=i
 --> n : j = i
 · simp [n]
 --> n : ¬j = i
 have := Measure.addHaar_submodule (volume : Measure Cf) (LinearMap.ker ((LinearMap.proj i : Cf →ₗ[ℝ] Space)-LinearMap.proj j)) (fun e => by
  --> e : (LinearMap.proj i - LinearMap.proj j).ker = ⊤  ⊢ False
  have := Submodule.eq_top_iff'.1 e (eN i 0); /-> this : eN i 0 ∈ (LinearMap.proj i - LinearMap.proj j).ker -/ simp [eN,n] at this)
 --> this : volume ↑(LinearMap.proj i - LinearMap.proj j).ker = 0
 exact (measure_eq_zero_iff_ae_notMem.1 this).mono fun x h _ => h
lemma LOW (H : Facts) {f} (S : particles.IsState f) : 16*ee-selfE/2+rep≤particles.energy f := by
 have gd := good H
 --> gd : ∀ (X : Space), (∀ (a : ℕ), X ≠ vec (fR a)) → Good X
 obtain ⟨-,-,-,⟨n7,t7⟩,hf,hs,-⟩ := H
 --> n7 : 7 ≤ nf;  t7 : ∀ a < 7, ft a = 0;  hf : ∀ a < nf, 0 ≤ ft a ∧ fb a < 4096
 --> hs : ∀ a < ns, 0 < st a ∧ 0 ≤ sc a
 have h : Ts f := ⟨S.1,S.2.1⟩
 have := (((hi h.n).mul (16*ee-selfE/2+rep)).le (((hi h.t).add (hi h.v)).add (HI.sum univ fun i _ => HI.sum (range nf) fun a m => (ibp0 h i (vec (fR a)) (hf a (mem_range.1 m)).1).mul (fc a/2)))) ?_
 --> this : (16 * ee - selfE / 2 + rep) * ∫ (x : Cf), f x ^ 2 ≤ ((∫ (x : Cf), TT f x) + ∫ (x : Cf), VV x * f x ^ 2) + ∑ i, ∑ i ∈ range nf, fc i / 2 * 0
 · rw [ene,integral_add h.t h.v]; /-> ⊢ 16 * ee - selfE / 2 + rep ≤ (∫ (a : Cf), TT f a) + ∫ (a : Cf), VV a * f a ^ 2 -/ simpa [S.2.2.2] using this
 --> ⊢ ∀ᵐ (x : Cf), (16 * ee - selfE / 2 + rep) * f x ^ 2 ≤ TT f x + VV x * f x ^ 2 + ∑ i, ∑ i_1 ∈ range nf, fc i_1 / 2 * dv f i (vec (fR i_1)) (ft i_1) x
 filter_upwards [ae_all_iff.2 fun i => ae_all_iff.2 fun a => aen i (vec (fR a)),ae_all_iff.2 fun i => ae_all_iff.2 (aed i)] with x nz ne
 --> x : Cf;  nz : ∀ (i : Fin 16) (i_1 : ℕ), x i ≠ vec (fR i_1)
 --> ne : ∀ (i i_1 : Fin 16), i_1 ≠ i → x i - x i_1 ≠ 0
 choose s s0 g using fun i => gd (x i) (nz i)
 --> s : Fin 16 → ℝ;  s0 : ∀ (i : Fin 16), 0 < s i
 --> g : ∀ (i : Fin 16), ee ≤ Sca (x i) + Pot (s i) (x i) - KK (s i + s i) 0 / 2 - ‖Fld (x i)‖ ^ 2 / 2
 have A (i) : (ee+Vn (x i)-Pot (s i) (x i)+KK (s i+s i) 0/2)*f x^2≤(∑ k,fderiv ℝ f x (eN i k)^2/2)+∑ a ∈ range nf,fc a/2*dv f i (vec (fR a)) (ft a) x := by
  have v : Vn (x i)=∑ a ∈ range nf,(if a<7 then nZ a else 0)/ww (ft a) (x i-vec (fR a)) := by
   rw [← sum_subset (range_mono n7) fun a _ m => by rw [if_neg (by simpa using m),zero_div]]
   --> ⊢ Vn (x i) = ∑ x_1 ∈ range 7, (if x_1 < 7 then nZ x_1 else 0) / ww (ft x_1) (x i - vec (fR x_1))
   refine sum_congr rfl fun a m => ?_
   --> a : ℕ;  m : a ∈ range 7
   --> ⊢ nZ a * (1 / ‖x i - vec (nR a)‖) = (if a < 7 then nZ a else 0) / ww (ft a) (x i - vec (fR a))
   have m := mem_range.1 m
   --> m : a < 7
   simp [m,t7 a m,ww,vec,fR,div_eq_mul_inv]
  have e : ∑ a ∈ range nf,fc a/2*dv f i (vec (fR a)) (ft a) x=(Sca (x i)+Vn (x i))*f x^2+∑ k,Fld (x i) k*(f x*fderiv ℝ f x (eN i k)) := by
   simp only [v,Sca,Fld,dv,Fin.sum_univ_three,WithLp.ofLp_sum,Finset.sum_apply,PiLp.smul_apply,smul_eq_mul,← sum_add_distrib,sum_mul,al,be]
   exact sum_congr rfl fun _ _ => by ring
  have u := mul_le_mul_of_nonneg_right (g i) (sq_nonneg (f x))
  --> u : ee * f x ^ 2 ≤ (Sca (x i) + Pot (s i) (x i) - KK (s i + s i) 0 / 2 - ‖Fld (x i)‖ ^ 2 / 2) * f x ^ 2
  have q (k) := sq_nonneg (Fld (x i) k*f x+fderiv ℝ f x (eN i k))
  --> q : ∀ (k : Fin 3), 0 ≤ ((Fld (x i)).ofLp k * f x + (fderiv ℝ f x) (eN i k)) ^ 2
  rw [e]; simp only [nsq,Fin.sum_univ_three] at u ⊢; linarith only [u,q 0,q 1,q 2]
 have B := sum_le_sum fun i (_ : i ∈ univ) => A i
 --> B : ∑ i, (ee + Vn (x i) - Pot (s i) (x i) + KK (s i + s i) 0 / 2) * f x ^ 2 ≤ ∑ i, (∑ k, (fderiv ℝ f x) (eN i k) ^ 2 / 2 + ∑ a ∈ range nf, fc a / 2 * dv f i (vec (fR a)) (ft a) x)
 rw [← sum_mul] at B
 --> B : (∑ i, …) * f x ^ 2 ≤ …
 have P := PD ((univ : Finset (Fin 16)).disjSum (range ns)) (Sum.elim (fun _ => -1) sc) (Sum.elim s st) (Sum.elim x fun a => vec (sR a)) (by rintro (i|a) m; /-> i : Fin 16;  m : Sum.inl i ∈ univ.disjSum (range ns)  ⊢ 0 < Sum.elim s st (Sum.inl i) -/ exacts [s0 i,(hs a (by simpa using m)).1])
 --> P : 0 ≤ ∑ i ∈ univ.disjSum (range ns), ∑ j ∈ univ.disjSum (range ns), Sum.elim (fun x => -1) sc i * Sum.elim (fun x => -1) sc j * K (Sum.elim s st i + Sum.elim s st j) (Sum.elim x (fun a => vec (sR a)) i - Sum.elim x (fun a => vec (sR a)) j)
 simp only [sum_disjSum,Sum.elim_inl,Sum.elim_inr,sum_add_distrib,neg_mul,mul_neg,one_mul,mul_one,neg_neg,sum_neg_distrib] at P
 --> P : 0 ≤ -(-∑ x_1, ∑ x_2, K (s x_1 + s x_2) (x x_1 - x x_2) + ∑ x_1 ∈ range ns, ∑ x_2, sc x_1 * K (st x_1 + s x_2) (vec (sR x_1) - x x_2)) + (-∑ x_1, ∑ x_2 ∈ range ns, sc x_2 * K (s x_1 + st x_2) (x x_1 - vec (sR x_2)) + ∑ x ∈ range ns, ∑ x_1 ∈ range ns, sc x * sc x_1 * K (st x + st x_1) (vec (sR x) - vec (sR x_1)))
 have e : ∑ a ∈ range ns,∑ b ∈ range ns,sc a*sc b*K (st a+st b) (vec (sR a)-vec (sR b))=selfE := sum_congr rfl fun a m => sum_congr rfl fun b n => by rw [vds,KE (add_pos (hs a (mem_range.1 m)).1 (hs b (mem_range.1 n)).1)]
 have e2 : ∑ a ∈ range ns,∑ i,sc a*K (st a+s i) (vec (sR a)-x i)=∑ i,Pot (s i) (x i) := sum_comm.trans (sum_congr rfl fun _ _ => sum_congr rfl fun _ _ => by rw [Ks,add_comm])
 have e3 (i) : K (s i+s i) (x i-x i)=KK (s i+s i) 0 := by simp [KE (add_pos (s0 i) (s0 i))]
 rw [e,e2,tria _ fun i j => by rw [Ks,add_comm]] at P
 --> P : 0 ≤ -(-(2 * ∑ i, ∑ j < i, K (s i + s j) (x i - x j) + ∑ i, K (s i + s i) (x i - x i)) + ∑ i, Pot (s i) (x i)) + (… + selfE)
 have L : ∑ i,∑ j ∈ Iio i,K (s i+s j) (x i-x j)≤∑ i,∑ j ∈ Iio i,1/‖x i-x j‖ := sum_le_sum fun i _ => sum_le_sum fun j m => Kle (add_pos (s0 i) (s0 j)) (ne i j (mem_Iio.1 m).ne)
 have C : 16*ee-selfE/2+rep≤VV x+∑ i,(ee+Vn (x i)-Pot (s i) (x i)+KK (s i+s i) 0/2) := by
  simp only [VV,e3,Pot,sum_add_distrib,sum_sub_distrib,← sum_div,sum_const,card_univ,Fintype.card_fin,nsmul_eq_mul,Nat.cast_ofNat] at P ⊢
  --> P : 0 ≤ -(-(… + ∑ x, KK (s x + s x) 0) + ∑ i, ∑ a ∈ range ns, sc a * K (s i + st a) (x i - vec (sR a))) + …
  --> ⊢ 16 * ee - selfE / 2 + rep ≤ ∑ x_1, ∑ j < x_1, 1 / ‖x x_1 - x j‖ - ∑ x_1, Vn (x x_1) + rep + (16 * ee + ∑ x_1, Vn (x x_1) - ∑ x_1, ∑ a ∈ range ns, sc a * K (s x_1 + st a) (x x_1 - vec (sR a)) + (∑ i, KK (s i + s i) 0) / 2)
  linarith only [P,L]
 conv_rhs at B => rw [sum_add_distrib]
 --> B : … ≤ ∑ x_1, ∑ k, (fderiv ℝ f x) (eN x_1 k) ^ 2 / 2 + ∑ x_1, ∑ a ∈ range nf, fc a / 2 * dv f x_1 (vec (fR a)) (ft a) x
 unfold TT; /-> ⊢ … ≤ ∑ i, ∑ k, (fderiv ℝ f x) (eN i k) ^ 2 / 2 + VV x * f x ^ 2 + … -/ linarith only [B,mul_le_mul_of_nonneg_right C (sq_nonneg (f x))]
lemma fin {a b} (H : Facts) (l : a≤16*ee-selfE/2+rep) (u : ∃ g,particles.IsState g ∧ particles.energy g<b) : Claim a ∧ ¬Claim b := by
 obtain ⟨g,s,e⟩ := u
 --> g : (Fin 16 → Space) → ℝ;  s : particles.IsState g;  e : particles.energy g < b
 have B : ∀ y ∈ particles.energy '' {f | particles.IsState f},a≤y := by rintro _ ⟨f,s,rfl⟩; /-> f : (Fin 16 → Space) → ℝ;  s : f ∈ {f | particles.IsState f}  ⊢ a ≤ particles.energy f -/ exact l.trans (LOW H s)
 exact ⟨le_csInf ⟨_,g,s,rfl⟩ B,not_le.2 ((csInf_le ⟨a,B⟩ ⟨g,s,rfl⟩).trans_lt e)⟩
theorem main : Facts → Claim (-172.4754) ∧ ¬Claim (-135.5437) :=
 fun H => fin H H.2.2.2.2.2.2.2.1 (UP H.1 H.2.1 H.2.2.1)
```
